# BeLi₂H₂⁺ near a given geometry: bounds proved in Lean

## Problem

I want rigorous lower and upper bounds on the minimum of the ground-state energy of BeLi₂H₂⁺ (11 electrons), in hartree, over all geometries in which every nucleus is within 0.15 bohr of its position in the Lean file below. The Hamiltonian is the nonrelativistic Coulomb one, with point nuclei clamped at each geometry, and the energy includes their repulsion.

## Result

The exact value is between -35.65771 and -30.47937. The bounds differ by 15% of the size of the lower one.

## The claim in Lean 4

```lean
import Mathlib

open MeasureTheory

abbrev Space := EuclideanSpace ℝ (Fin 3)

/-- `N` quantum particles: their masses, their potential energy, and a condition on their wave function. -/
structure Particles (N : ℕ) where
  mass : Fin N → ℝ
  potential : (Fin N → Space) → ℝ
  Allowed : ((Fin N → Space) → ℝ) → Prop

def Particles.IsState {N : ℕ} (S : Particles N) (ψ : (Fin N → Space) → ℝ) : Prop :=
  ContDiff ℝ (⊤ : ℕ∞) ψ ∧ HasCompactSupport ψ ∧ S.Allowed ψ ∧ ∫ x, ψ x ^ 2 = 1

noncomputable def kinetic {N : ℕ} (mass : Fin N → ℝ) (ψ : (Fin N → Space) → ℝ)
    (x : Fin N → Space) : ℝ :=
  ∑ i, ∑ k, fderiv ℝ ψ x (Pi.single i (EuclideanSpace.single k 1)) ^ 2 / (2 * mass i)

noncomputable def Particles.energy {N : ℕ} (S : Particles N) (ψ : (Fin N → Space) → ℝ) : ℝ :=
  ∫ x, (kinetic S.mass ψ x + S.potential x * ψ x ^ 2)

noncomputable def Particles.groundEnergy {N : ℕ} (S : Particles N) : ℝ :=
  sInf (S.energy '' {ψ | S.IsState ψ})

/-- The Pauli principle for electrons, of which the first `up` have spin up and the rest spin down. -/
def Pauli {N : ℕ} (up : ℕ) (ψ : (Fin N → Space) → ℝ) : Prop :=
  ∀ i j : Fin N, i ≠ j → (i.val < up ↔ j.val < up) → ∀ x, ψ (x ∘ Equiv.swap i j) = -ψ x

/-- The Coulomb energy of electrons at `x`, among nuclei given as (charge, position). -/
noncomputable def coulomb {N : ℕ} (nuclei : List (ℝ × Space)) (x : Fin N → Space) : ℝ :=
  ∑ i, ((∑ j ∈ Finset.Iio i, 1 / ‖x i - x j‖) - (nuclei.map fun n => n.1 / ‖x i - n.2‖).sum)

/-- The Coulomb repulsion of the nuclei, with each pair counted once. -/
noncomputable def nuclearRepulsion : List (ℝ × Space) → ℝ
  | [] => 0
  | n :: rest => (rest.map fun m => n.1 * m.1 / ‖n.2 - m.2‖).sum + nuclearRepulsion rest

/-- `N` electrons, `up` of them with spin up, among fixed nuclei. -/
noncomputable def molecule (N up : ℕ) (nuclei : List (ℝ × Space)) : Particles N where
  mass _ := 1
  potential x := coulomb nuclei x + nuclearRepulsion nuclei
  Allowed := Pauli up

/-- The same particles, with a further condition on their wave function. -/
def Particles.restrict {N : ℕ} (S : Particles N) (P : ((Fin N → Space) → ℝ) → Prop) : Particles N :=
  { S with Allowed := fun ψ => S.Allowed ψ ∧ P ψ }

/-- The same particles, with `V` added to their potential energy. -/
def Particles.perturb {N : ℕ} (S : Particles N) (V : (Fin N → Space) → ℝ) : Particles N :=
  { S with potential := fun x => S.potential x + V x }

/-- The energy levels, by the min-max principle. They are counted from 0, with multiplicity. -/
noncomputable def Particles.level {N : ℕ} (S : Particles N) (k : ℕ) : ℝ :=
  sInf {E | ∃ ψ : Fin (k + 1) → (Fin N → Space) → ℝ, ∀ c : Fin (k + 1) → ℝ, ∑ a, c a ^ 2 = 1 →
    S.IsState (∑ a, c a • ψ a) ∧ S.energy (∑ a, c a • ψ a) ≤ E}

noncomputable def mean {N : ℕ} (f ψ : (Fin N → Space) → ℝ) : ℝ :=
  ∫ x, f x * ψ x ^ 2

/-- The value of `A` in the ground state, or its least value if there are several: the lower limit of
`A ψ` as the energy of `ψ` tends to the lowest. -/
noncomputable def Particles.groundValue {N : ℕ} (S : Particles N) (A : ((Fin N → Space) → ℝ) → ℝ) : ℝ :=
  sSup {a | ∃ ε > 0, ∀ ψ, S.IsState ψ → S.energy ψ ≤ S.groundEnergy + ε → a ≤ A ψ}

/-- The ground-state energy with nuclei of the given charges at `R`. -/
noncomputable def surface (N up : ℕ) {M : ℕ} (charges : Fin M → ℝ) (R : Fin M → Space) : ℝ :=
  (molecule N up (List.ofFn fun a => (charges a, R a))).groundEnergy

noncomputable def energyAt : (Fin 5 → Space) → ℝ :=
  surface 11 6 ![4, 3, 3, 1, 1]

noncomputable def sites : Fin 5 → Space :=
  ![!₂[0, 0, 0.542], !₂[0, 4.444, -0.899], !₂[0, -4.444, -0.899],
    !₂[0, -2.363, 1.612], !₂[0, 2.363, 1.612]]

noncomputable def quantity : ℝ :=
  sInf (energyAt '' {R | ∀ a, ‖R a - sites a‖ ≤ 0.15})

def Claim (bound : ℝ) : Prop :=
  bound ≤ quantity
```

## Numerical facts

These assertions were checked in ball arithmetic. The proof assumes them, as the proposition `Facts` about exact real numbers, with their definitions in the namespace `Numerics`. A body of `...` stands for an array in the certificate.

```python
# Left out here: 62 repetitive lines, which define qm_gauss_derivative, qm_gauss_coefficient, qm_boys_down, qm_hermite_coulomb, qm_expansion, qm_product, qm_overlap, qm_slopes, qm_triple.

def rr(i: Nat) -> Real:
    return i / 500
def th(a: Nat, i: Nat) -> Real: ...
def pp(a: Nat, i: Nat) -> Real: ...
def ff(a: Nat, i: Nat) -> Real: ...
def gg(a: Nat, i: Nat) -> Real: ...
def cb(a: Real, b: Real, t: Real, p: Real) -> Real:
    return t / 2 + 4 * (b-a)**2 / b * min(0, p)
def l1(u: Nat) -> Real:
    return -1 if u == 0 else 0 if u == 1 else 1
def l2(a: Real, b: Real, u: Nat) -> Real:
    return a if u == 0 else -(a+b) if u == 1 else b
def ck(a: Real, b: Real, t: Real, p: Real, u: Nat, v: Nat) -> Real:
    return cb(a,b,t,p) * ((a*b*l1(u)*l1(v) + 3*l2(a,b,u)*l2(a,b,v))/(b-a)) + (p*(b**2-a**2)/2 if u == 1 and v == 1 else 0)
def pl(a: Nat, l: Nat, i: Nat) -> Real:
    return pp(a,i) + l * th(a,i) / rr(i+1)
@table(5,2201)
def fv(a: Nat, u: Nat) -> Real:
    return sum(ff(a,i)*((rr(i+1)**2-rr(i)**2)/2) if u == 2*i+1 else 0 for i in range(1100))
@table(5,2201)
def gv(a: Nat, u: Nat) -> Real:
    return sum(gg(a,i)*((rr(i+1)**2-rr(i)**2)/2) if u == 2*i+1 else 0 for i in range(1100))
@table(5)
def gs(a: Nat) -> Real:
    return sum(gg(a,i)**2/500 for i in range(1100))
assert all(0 <= th(a,i) for a in range(5) for i in range(1100))
assert all(ff(a,0) == 0 and gg(a,0) == 0 for a in range(5))
assert all(0 <= cb(rr(i),rr(i+1),th(a,i),pl(a,l,i)) for a in range(5) for l in range(2) for i in range(1100))
def e0(u: Nat) -> Real:
    return 1 if u == 0 else 0
def km(a: Nat, l: Nat, u: Nat, v: Nat) -> Real:
    return sum(((ck(rr(i),rr(i+1),th(a,i),pl(a,l,i),u-2*i,v-2*i) if 2*i <= v and v < 2*i+3 else 0) if 2*i <= u and u < 2*i+3 else 0) for i in range(1100))
assert all(psd(2201, lambda u,v: e0(u)*e0(v) + (0 if u+2 < v or v+2 < u else km(a,l,u,v)) + (1-real(l))*(fv(a,u)*fv(a,v)+gs(a)*(gv(a,u)*gv(a,v)))) for a in range(5) for l in range(2))

def ww() -> Real: ...
mu = 1/sqrt(ww()+ww())
@table(1800)
def hw(k: Nat) -> Real:
    return rr(k+1)**2/(1-erf(mu*rr(k+1)))
@table(850,850)
def hs(i: Nat, j: Nat) -> Real:
    return sum(hw((i-j)+(j-i)-1+k) for k in range(i+j+2-((i-j)+(j-i)-1)))
def gd(a: Nat, i: Nat) -> Real:
    return 0 if i == 0 else gg(a,i)**2/rr(i)
assert 0 < ww()
assert all(erf(mu*rr(k+1)) < 1 for k in range(1800))
assert all(i < 850 or gg(a,i) == 0 for a in range(5) for i in range(1100))
assert all(sum(gd(a,i)*gd(a,j)/2*hs(i,j) for i in range(850) for j in range(850)) <= 125000000 for a in range(5))

def ZZ(a: Nat) -> Real:
    return real(4) if a == 0 else real(3) if a < 3 else real(1)
def SS(a: Nat, k: Nat) -> Real:
    return 0 if k == 0 else (0 if a == 0 else 4.444 if a == 1 else -4.444 if a == 2 else -2.363 if a == 3 else 2.363) if k == 1 else (0.542 if a == 0 else -0.899 if a < 3 else 1.612)

def qq(a: Nat, j: Nat) -> Real: ...
def vv(j: Nat) -> Real: ...
def ee(a: Nat, i: Nat) -> Real: ...
def ef(a: Nat) -> Real: ...
def rho() -> Real: ...
def NN(k: Nat) -> Nat: ...
def XX(k: Nat, i: Nat) -> Real: ...
def HA0(i: Nat, j: Nat, k: Nat) -> Nat: ...
def HB0(i: Nat, j: Nat, k: Nat) -> Nat: ...
@table(NN(0)//2+1,NN(1)//2+1,NN(2)+1)
def HD0(i: Nat, j: Nat, k: Nat) -> Nat:
    return ((0 if k == 0 else HD0(i,j,k-1))+HA0(i,j,k)+256*HB0(i,j,k)+1048448)%1048576
@table(NN(0)//2+1,NN(1)//2+1,NN(2)+1)
def HE0(i: Nat, j: Nat, k: Nat) -> Nat:
    return ((524288 if k == 0 else HE0(i,j,k-1))+HD0(i,j,k))%1048576
def H0(i: Nat, j: Nat, k: Nat) -> Real:
    return (real(HE0(i,j,k))-524288)/262144
def HA1(i: Nat, j: Nat, k: Nat) -> Nat: ...
def HB1(i: Nat, j: Nat, k: Nat) -> Nat: ...
@table(NN(0)//2+1,NN(1)//2+1,NN(2)+1)
def HD1(i: Nat, j: Nat, k: Nat) -> Nat:
    return ((0 if k == 0 else HD1(i,j,k-1))+HA1(i,j,k)+256*HB1(i,j,k)+1048448)%1048576
@table(NN(0)//2+1,NN(1)//2+1,NN(2)+1)
def HE1(i: Nat, j: Nat, k: Nat) -> Nat:
    return ((524288 if k == 0 else HE1(i,j,k-1))+HD1(i,j,k))%1048576
def H1(i: Nat, j: Nat, k: Nat) -> Real:
    return (real(HE1(i,j,k))-524288)/262144
def HA2(i: Nat, j: Nat, k: Nat) -> Nat: ...
def HB2(i: Nat, j: Nat, k: Nat) -> Nat: ...
@table(NN(0)//2+1,NN(1)//2+1,NN(2)+1)
def HD2(i: Nat, j: Nat, k: Nat) -> Nat:
    return ((0 if k == 0 else HD2(i,j,k-1))+HA2(i,j,k)+256*HB2(i,j,k)+1048448)%1048576
@table(NN(0)//2+1,NN(1)//2+1,NN(2)+1)
def HE2(i: Nat, j: Nat, k: Nat) -> Nat:
    return ((524288 if k == 0 else HE2(i,j,k-1))+HD2(i,j,k))%1048576
def H2(i: Nat, j: Nat, k: Nat) -> Real:
    return (real(HE2(i,j,k))-524288)/262144
def hint(s: Nat, a: Nat, k: Nat, i: Nat) -> Nat: ...
def sof(m: Real, r: Real) -> Real:
    return 2*m/sqrt(pi)*boys(0,m**2*r**2)
def UU(a: Nat, r: Real) -> Real:
    return sum(qq(a,j)*sof(1/sqrt(ww()+vv(j)),r) for j in range(6))
assert all(0 <= qq(a,j) and 0 < vv(j) for a in range(5) for j in range(6))
assert all((ee(a,i)-UU(a,rr(i+1)))*rr(i+s) <= -ZZ(a)-(pp(a,i) if i < 1100 else 0) for a in range(5) for i in range(50000) for s in range(2))
assert all(ef(a) <= -ZZ(a)/100 and all(i < 4500 or ef(a) <= ee(a,i) for i in range(50000)) for a in range(5))
assert rho() <= sum(ef(a) for a in range(5))
assert all(XX(k,0)+9.15 <= SS(a,k) and SS(a,k)+9.15 <= XX(k,NN(k)) for a in range(5) for k in range(3))
assert all(XX(k,i) < XX(k,j) for k in range(3) for j in range(NN(k)+1) for i in range(j))
def fold(n: Nat, i: Nat) -> Nat:
    return n//2-1-i if i < n//2 else i-n//2
def G0(j: Nat, k: Nat, i: Nat) -> Real:
    return 0 if i == 0 or i == NN(0) else -H0(NN(0)//2-i,fold(NN(1),j),k) if i < NN(0)//2 else H0(i-NN(0)//2,fold(NN(1),j),k)
def G1(i: Nat, k: Nat, j: Nat) -> Real:
    return 0 if j == 0 or j == NN(1) else -H1(fold(NN(0),i),NN(1)//2-j,k) if j < NN(1)//2 else H1(fold(NN(0),i),j-NN(1)//2,k)
def G2(i: Nat, j: Nat, k: Nat) -> Real:
    return 0 if k == 0 or k == NN(2) else H2(fold(NN(0),i),fold(NN(1),j),k)
@table(5,12000,360)
def emin(a: Nat, i: Nat, n: Nat) -> Real:
    return ee(a,i) if n == 0 else min(emin(a,i,n-1),ee(a,i+n))
def nt(a: Nat, i: Nat) -> Real:
    return -(th(a,i) if i < 1100 else 0)
@table(5,12000,360)
def tmin(a: Nat, i: Nat, n: Nat) -> Real:
    return nt(a,i) if n == 0 else min(tmin(a,i,n-1),nt(a,i+n))
def isq(k: Nat, n: Nat, x: Nat, b: Nat) -> Nat:
    return x if k == 0 else isq(k-1,n,x+b if (x+b)*(x+b) <= n else x,b//2)
@table(5,3,NN(1))
def dlo(a: Nat, k: Nat, i: Nat) -> Real:
    return max(0,max(XX(k,i)-SS(a,k),SS(a,k)-XX(k,i+1)))**2
@table(5,3,NN(1))
def dhi(a: Nat, k: Nat, i: Nat) -> Real:
    return max((XX(k,i)-SS(a,k))**2,(XX(k,i+1)-SS(a,k))**2)
def blo(a: Nat, i: Nat, j: Nat, k: Nat) -> Nat:
    return isq(14,hint(0,a,0,i)+hint(0,a,1,j)+hint(0,a,2,k),0,8192)-75
def bln(a: Nat, i: Nat, j: Nat, k: Nat) -> Nat:
    return isq(14,hint(1,a,0,i)+hint(1,a,1,j)+hint(1,a,2,k),0,8192)+75-blo(a,i,j,k)
assert all(blo(a,i,j,k)+bln(a,i,j,k) < 50000 and ((blo(a,i,j,k) == 0 or rr(blo(a,i,j,k))+0.15 <= sqrt(dlo(a,0,i)+dlo(a,1,j)+dlo(a,2,k))) and sqrt(dhi(a,0,i)+dhi(a,1,j)+dhi(a,2,k))+0.15 < rr(blo(a,i,j,k)+bln(a,i,j,k)+1)) for i in range(NN(0)) for j in range(NN(1)) for k in range(NN(2)) for a in range(5))
@table(NN(0),NN(1),NN(2))
def wc(i: Nat, j: Nat, k: Nat) -> Real:
    return (1+sum(tmin(a,blo(a,i,j,k),bln(a,i,j,k)) for a in range(5)))/2
def gain(p: Real, q: Real, h: Real, w: Real) -> Real:
    return (q-p)/h-max(p**2,q**2)/w
assert all(0 < wc(i,j,k) and rho() <= sum(emin(a,blo(a,i,j,k),bln(a,i,j,k)) for a in range(5)) + gain(G0(j,k,i),G0(j,k,i+1),XX(0,i+1)-XX(0,i),wc(i,j,k)) + gain(G1(i,k,j),G1(i,k,j+1),XX(1,j+1)-XX(1,j),wc(i,j,k)) + gain(G2(i,j,k),G2(i,j,k+1),XX(2,k+1)-XX(2,k),wc(i,j,k)) for i in range(NN(0)) for j in range(NN(1)) for k in range(NN(2)))

def pm(a: Nat, b: Nat) -> Real: ...
def DD(a: Nat, b: Nat, r: Real) -> Real:
    return sum(qq(a,i)*sof(1/sqrt(vv(i)+vv(j)),r)*qq(b,j) for i in range(6) for j in range(6))
@table(5,5)
def d0(a: Nat, b: Nat) -> Real:
    return 0 if a == b else sqrt((SS(a,0)-SS(b,0))**2+(SS(a,1)-SS(b,1))**2+(SS(a,2)-SS(b,2))**2)
assert all(pm(a,a) <= -DD(a,a,0) for a in range(5))
assert all(a == b or (1 < d0(a,b) and d0(a,b) < 9) and all(rr(i+1) < d0(a,b)-0.30001 or (d0(a,b)+0.30001 < rr(i) or pm(a,b) <= ZZ(a)*ZZ(b)/rr(i+1)-DD(a,b,rr(i))) for i in range(5000)) for a in range(5) for b in range(5))
assert all(a == b or 4 < d0(a,b) for a in range(3) for b in range(3))
assert all(a < 3 or gg(a,i) == 0 for a in range(5) for i in range(1100))
C0 = sum(pm(a,b) for a in range(5) for b in range(5))/2-11*(1/sqrt(2*pi*ww()))
def fs(a: Nat) -> Real:
    return sum(ff(a,i)**2/500 for i in range(1100))
EL = C0+11*rho()-sum(2*fs(a)+gs(a)**2 for a in range(5))

def nb() -> Nat: ...
def al(p: Nat) -> Real: ...
def ce(p: Nat, k: Nat) -> Real: ...
def RU(a: Nat, k: Nat) -> Real: ...
def CO(i: Nat, p: Nat) -> Real: ...
assert all(0 < al(p) for p in range(nb()))
assert all(sqrt((RU(a,0)-SS(a,0))**2+(RU(a,1)-SS(a,1))**2+(RU(a,2)-SS(a,2))**2) <= 0.15 for a in range(5))
def ov(p: Nat, q: Nat, k: Nat) -> Real:
    return qm_overlap(al(p),ce(p,k),0,al(q),ce(q,k),0)
@table(nb(),nb())
def OV(p: Nat, q: Nat) -> Real:
    return prod(ov(p,q,k) for k in range(3))
@table(nb(),nb())
def KP(p: Nat, q: Nat) -> Real:
    return prod(qm_product(al(p),ce(p,k),0,al(q),ce(q,k),0,0) for k in range(3))
@table(nb(),nb(),3)
def PC(p: Nat, q: Nat, k: Nat) -> Real:
    return (al(p)*ce(p,k)+al(q)*ce(q,k))/(al(p)+al(q))
def KE(p: Nat, q: Nat, k: Nat) -> Real:
    return prod(qm_slopes(al(p),ce(p,j),0,al(q),ce(q,j),0) if j == k else ov(p,q,j) for j in range(3))
def VN(p: Nat, q: Nat, a: Nat) -> Real:
    return 2*pi/(al(p)+al(q))*(KP(p,q)*boys(0,(al(p)+al(q))*sum((PC(p,q,k)-RU(a,k))**2 for k in range(3))))
def ER(p: Nat, q: Nat, r: Nat, s: Nat) -> Real:
    x = al(p)+al(q)
    y = al(r)+al(s)
    return 2*pi**2*sqrt(pi/(x+y))/(x*y)*(KP(p,q)*(KP(r,s)*boys(0,x*y/(x+y)*sum((PC(p,q,k)-PC(r,s,k))**2 for k in range(3)))))
@table(6,6)
def GW(i: Nat, j: Nat) -> Real:
    return sum(CO(j,p)*sum(OV(p,q)*CO(i,q) for q in range(nb())) for p in range(nb()))-sum(GW(k,j)*GW(k,i)/GW(k,k) for k in range(i))
@table(6,nb())
def GU(i: Nat, p: Nat) -> Real:
    return (CO(i,p)-sum(GW(k,i)/sqrt(GW(k,k))*GU(k,p) for k in range(i)))/sqrt(GW(i,i))
assert all(0 < GW(i,i) for i in range(6))
@table(7,nb(),nb())
def DM(n: Nat, p: Nat, q: Nat) -> Real:
    return sum(GU(i,p)*GU(i,q) for i in range(n))
def HC(p: Nat, q: Nat) -> Real:
    return sum(KE(p,q,k) for k in range(3))/2-sum(ZZ(a)*VN(p,q,a) for a in range(5))
EU = sum(ZZ(a)*ZZ(b)/sqrt(sum((RU(a,k)-RU(b,k))**2 for k in range(3))) for a in range(5) for b in range(a)) + sum((DM(6,p,q)+DM(5,p,q))*HC(p,q) for p in range(nb()) for q in range(nb())) + sum(((DM(6,p,q)+DM(5,p,q))*(DM(6,r,s)+DM(5,r,s))-DM(6,p,s)*DM(6,q,r)-DM(5,p,s)*DM(5,q,r))*ER(p,q,r,s) for p in range(nb()) for q in range(nb()) for r in range(nb()) for s in range(nb()))/2

assert -35.65771 <= show(EL)
assert show(EU) < -30.47937
```

The certificate's arrays, by value or by size: th: 5 × 1100; pp: 5 × 1100; ff: 5 × 1100; gg: 5 × 1100; ww = 0.8574172564416467; qq: 5 × 6; vv = [0.001, 0.4, 1.0, 2.0, 4.0, 8.0]; ee: 5 × 50000; ef = [-0.040000001, -0.051659867600762154, -0.051659867600762154, -0.010000001, -0.010000001]; rho = -0.31966554841765377; NN = [250, 502, 290]; XX: 3 × 1000; pm: 5 × 5; HA0: 126 × 252 × 291; HA1: 126 × 252 × 291; HA2: 126 × 252 × 291; HB0: 126 × 252 × 291; HB1: 126 × 252 × 291; HB2: 126 × 252 × 291; hint: 2 × 5 × 3 × 1000; nb = 43; al: 43; ce: 43 × 3; RU: 5 × 3; CO: 6 × 43.

The calls to `show` printed:

```text
[-35.63445467994896468582282 +/- 4.71e-24]
[-30.47937543579759411304941 +/- 4.62e-24]
```

## Proof

Comments that start with `-->` or `/->` are Lean's own output: what is new in the first goal and its hypotheses before the next tactic, apart from very long entries. In them, … is a subterm that hasn't changed since that goal or hypothesis was last shown.

```lean
-- Left out here: 1255 repetitive declarations (Config, unit, unitOf, …, rr0).
section
noncomputable section
namespace W
open QM Numerics Finset
lemma rr1 (i) : rr i < rr (i+1) := by unfold rr; push_cast; /-> ⊢ ↑i / 500 < (↑i + 1) / 500 -/ linarith
def bin (r : ℝ) : ℕ := ⌊r*500⌋₊
lemma le_bin {r : ℝ} (h : 0 ≤ r) (i) : i ≤ bin r ↔ rr i ≤ r := by
 rw [bin,Nat.le_floor_iff (by positivity),rr,div_le_iff₀ (by norm_num)]
lemma bin_lt {r : ℝ} (h : 0 ≤ r) (i) : bin r < i ↔ r < rr i := by simpa using (le_bin h i).not
lemma bin_mem {r : ℝ} (h : 0 ≤ r) : rr (bin r) ≤ r ∧ r < rr (bin r+1) := ⟨(le_bin h _).1 le_rfl,(bin_lt h _).1 (by omega)⟩
@[fun_prop] lemma bin_meas : Measurable bin := Nat.measurable_floor.comp (by fun_prop)
def st (f : ℕ → ℝ) (r : ℝ) : ℝ := if bin r < 1100 then f (bin r) else 0
@[fun_prop] lemma st_meas (f) : Measurable (st f) := (measurable_from_nat (f := fun i => if i<1100 then f i else 0)).comp bin_meas
lemma st_bd (f) : ∃ C, 0 ≤ C ∧ ∀ r, |st f r| ≤ C := by
 refine ⟨∑ i ∈ range 1100, |f i|, by positivity, fun r => ?_⟩
 --> r : ℝ  ⊢ |st f r| ≤ ∑ i ∈ range 1100, |f i|
 unfold st; split_ifs with h
 --> h : bin r < 1100  ⊢ |f (bin r)| ≤ ∑ i ∈ range 1100, |f i|
 · exact single_le_sum (f := fun i => |f i|) (fun _ _ => abs_nonneg _) (mem_range.2 h)
 --> h : ¬bin r < 1100  ⊢ |0| ≤ ∑ i ∈ range 1100, |f i|
 · rw [abs_zero]; /-> ⊢ 0 ≤ ∑ i ∈ range 1100, |f i| -/ positivity
lemma st_loc (f) : LocallyIntegrable (st f) := by
 obtain ⟨C,-,h⟩ := st_bd f
 --> C : ℝ;  h : ∀ (r : ℝ), |st f r| ≤ C
 exact (memLp_top_of_bound (st_meas f).aestronglyMeasurable C (.of_forall h)).locallyIntegrable le_top
lemma st_slow (f) (c : Space) : Slow fun x => st f ‖x-c‖ := by
 obtain ⟨C,-,h⟩ := st_bd f
 --> C : ℝ;  h : ∀ (r : ℝ), |st f r| ≤ C
 exact .of_bounded (by fun_prop) C fun _ => h _
lemma cells {F : ℝ → ℝ} {f : ℕ → ℝ → ℝ} (c : ∀ i, Continuous (f i)) (e : ∀ i r, 0<r → (∀ g, st g r=g i) → F r=f i r)
 (z : ∀ r, (∀ g, st g r=0) → F r=0) : ∫ r in Set.Ioi 0, F r = ∑ i ∈ range 1100, ∫ r in rr i..rr (i+1), f i r := by
 have E (i) (hi : i<1100) : Set.EqOn F (f i) (Set.Ioo (rr i) (rr (i+1))) := fun r hr => by
  --> i : ℕ;  hi : i < 1100;  r : ℝ;  hr : r ∈ Set.Ioo (rr i) (rr (i + 1))  ⊢ F r = f i r
  have h0 := (rr0 i).trans_lt hr.1
  --> h0 : 0 < r
  have : bin r=i := by have := (le_bin h0.le i).2 hr.1.le; have := (bin_lt h0.le _).2 hr.2; /-> this✝ : i ≤ bin r;  this : bin r < i + 1 -/ omega
  exact e i r h0 fun g => by simp [st,this,hi]
 rw [setIntegral_eq_of_subset_of_forall_diff_eq_zero (s := Set.Ioc 0 (rr 1100)) measurableSet_Ioi Set.Ioc_subset_Ioi_self
   (fun r hr => z r fun g => if_neg fun h => hr.2 ⟨hr.1,((bin_lt (le_of_lt hr.1) _).1 h).le⟩), ← intervalIntegral.integral_of_le (rr0 _),
   show (0:ℝ)=rr 0 by simp [rr], ← intervalIntegral.sum_integral_adjacent_intervals]
 --> ⊢ ∑ k ∈ range 1100, ∫ (x : ℝ) in rr k..rr (k + 1), F x = ∑ i ∈ range 1100, ∫ (r : ℝ) in rr i..rr (i + 1), f i r
 · refine sum_congr rfl fun i hi => ?_
   --> i : ℕ;  hi : i ∈ range 1100
   --> ⊢ ∫ (x : ℝ) in rr i..rr (i + 1), F x = ∫ (r : ℝ) in rr i..rr (i + 1), f i r
   simp only [intervalIntegral.integral_of_le (rr1 i).le, integral_Ioc_eq_integral_Ioo]
   --> ⊢ ∫ (x : ℝ) in Set.Ioo (rr i) (rr (i + 1)), F x ∂volume = ∫ (r : ℝ) in Set.Ioo (rr i) (rr (i + 1)), f i r ∂volume
   exact setIntegral_congr_fun measurableSet_Ioo (E i (mem_range.1 hi))
 --> ⊢ ∀ k < 1100, IntervalIntegrable F volume (rr k) (rr (k + 1))
 · intro i hi
   --> i : ℕ;  hi : i < 1100  ⊢ IntervalIntegrable F volume (rr i) (rr (i + 1))
   rw [intervalIntegrable_iff_integrableOn_Ioo_of_le (rr1 i).le]
   --> ⊢ IntegrableOn F (Set.Ioo (rr i) (rr (i + 1))) volume
   exact ((c i).integrableOn_Icc.mono_set Set.Ioo_subset_Icc_self).congr_fun (E i hi).symm measurableSet_Ioo
def orb (f : ℕ → ℝ) (c x : Space) : ℝ := st f ‖x-c‖/‖x-c‖*(√(4*Real.pi))⁻¹
lemma orb_rapid {f : ℕ → ℝ} (h : f 0=0) (c) : Rapid (orb f c) := by
 obtain ⟨C,C0,hC⟩ := st_bd f
 --> C : ℝ;  C0 : 0 ≤ C;  hC : ∀ (r : ℝ), |st f r| ≤ C
 refine ⟨by unfold orb; fun_prop, fun n => ⟨(1+(‖c‖+rr 1100))^n*(C/rr 1*|(√(4*Real.pi))⁻¹|), fun x => ?_⟩⟩
 --> n : ℕ;  x : Space
 --> ⊢ (1 + ‖x‖) ^ n * |orb f c x| ≤ (1 + (‖c‖ + rr 1100)) ^ n * (C / rr 1 * |(√(4 * Real.pi))⁻¹|)
 have r1 : 0 < rr 1 := by norm_num [rr]
 have := rr0 1100
 --> this : 0 ≤ rr 1100
 rw [orb,abs_mul,abs_div,abs_norm]
 --> ⊢ (1 + ‖x‖) ^ n * (|st f ‖x - c‖| / ‖x - c‖ * |(√(4 * Real.pi))⁻¹|) ≤ …
 by_cases z : st f ‖x-c‖=0
 --> z : st f ‖x - c‖ = 0
 · simp only [z,abs_zero,zero_div,zero_mul,mul_zero]; /-> ⊢ 0 ≤ (1 + (‖c‖ + rr 1100)) ^ n * (C / rr 1 * |(√(4 * Real.pi))⁻¹|) -/ positivity
 --> z : ¬st f ‖x - c‖ = 0
 have a : bin ‖x-c‖ < 1100 := by by_contra k; /-> k : ¬bin ‖x - c‖ < 1100  ⊢ False -/ exact z (if_neg k)
 have b : 1 ≤ bin ‖x-c‖ := by by_contra k; /-> k : ¬1 ≤ bin ‖x - c‖  ⊢ False -/ simp [st,show bin ‖x-c‖=0 by omega,h] at z
 rw [bin_lt (norm_nonneg _)] at a; rw [le_bin (norm_nonneg _)] at b
 --> a : ‖x - c‖ < rr 1100;  b : rr 1 ≤ ‖x - c‖
 have := hC ‖x-c‖
 --> this : |st f ‖x - c‖| ≤ C
 have : ‖x‖ ≤ ‖c‖+rr 1100 := by linarith [norm_sub_norm_le x c]
 gcongr
lemma orb_sq (f c x) : orb f c x^2 = (st f ‖x-c‖/‖x-c‖)^2/(4*Real.pi) := by
 rw [orb,mul_pow,inv_pow,Real.sq_sqrt (by positivity)]; /-> ⊢ (st f ‖x - c‖ / ‖x - c‖) ^ 2 * (4 * Real.pi)⁻¹ = (st f ‖x - c‖ / ‖x - c‖) ^ 2 / (4 * Real.pi) -/ rfl
lemma orb_norm (f c) : ∫ x, orb f c x^2 = ∑ i ∈ range 1100, f i^2/500 := by
 simp only [orb_sq]
 --> ⊢ ∫ (x : Space), (st f ‖x - c‖ / ‖x - c‖) ^ 2 / (4 * Real.pi) = ∑ i ∈ range 1100, f i ^ 2 / 500
 rw [(Transforms.radial c (fun r => (st f r/r)^2/(4*Real.pi)) (by fun_prop)).integral,
  cells (f := fun i _ => f i^2) (by intro i; fun_prop) (by intro i r h0 h; simp only [h]; field_simp) (by intro r h; /-> r : ℝ;  h : ∀ (g : ℕ → ℝ), st g r = 0  ⊢ 4 * Real.pi * r ^ 2 * ((st f r / r) ^ 2 / (4 * Real.pi)) = 0 -/ simp [h])]
 --> ⊢ ∑ i ∈ range 1100, ∫ (r : ℝ) in rr i..rr (i + 1), f i ^ 2 = ∑ i ∈ range 1100, f i ^ 2 / 500
 refine sum_congr rfl fun i _ => ?_
 --> i : ℕ;  x✝ : i ∈ range 1100  ⊢ ∫ (r : ℝ) in rr i..rr (i + 1), f i ^ 2 = f i ^ 2 / 500
 simp [rr]; /-> ⊢ ((↑i + 1) / 500 - ↑i / 500) * f i ^ 2 = f i ^ 2 / 500 -/ ring
lemma soft_anti {m r s : ℝ} (hm : 0 ≤ m) (h : 0 ≤ r) (k : r ≤ s) : softCoulomb m s ≤ softCoulomb m r := by
 simp only [softCoulomb_eq_boys]
 exact mul_le_mul_of_nonneg_left (boys_antitone 0 (by gcongr)) (by positivity)
end W
end
end

-- Module Pair
def Pair.Facts : Prop :=
  ((0 : ℝ) < (Numerics.«ww»)) ∧
  (∀ «k» : ℕ, «k» < (1800 : ℕ) → ((Numerics.erf (Numerics.«mu» * (Numerics.«rr» («k» + (1 : ℕ))))) < (1 : ℝ))) ∧
  (∀ «a» : ℕ, «a» < (5 : ℕ) → (∀ «i» : ℕ, «i» < (1100 : ℕ) → ((«i» < (850 : ℕ)) ∨ ((Numerics.«gg» «a» «i») = (0 : ℝ))))) ∧
  (∀ «a» : ℕ, «a» < (5 : ℕ) → ((∑ «i» ∈ Finset.range (850 : ℕ), (∑ «j» ∈ Finset.range (850 : ℕ), ((((Numerics.«gd» «a» «i») * (Numerics.«gd» «a» «j»)) / (2 : ℝ)) * (Numerics.«hs» «i» «j»)))) ≤ (125000000 : ℝ))) ∧
  True
section
noncomputable section
namespace W
open QM Numerics Finset
def sr (r : ℝ) := 1/r-softCoulomb mu r
lemma mu0 : 0 ≤ mu := by unfold mu; /-> ⊢ 0 ≤ 1 / √(ww + ww) -/ positivity
lemma erf_mono' : Monotone Numerics.erf := by
 have c : Continuous fun t : ℝ => Real.exp (-t^2) := by fun_prop
 exact monotone_of_hasDerivAt_nonneg (fun x => (c.integral_hasStrictDerivAt 0 x).hasDerivAt.const_mul (2/√Real.pi)) fun x => by simp only [Pi.zero_apply]; positivity
lemma hw0 (F : Pair.Facts) {k} (h : k<1800) : 0 < hw k := div_pos (pow_pos ((rr0 k).trans_lt (rr1 k)) 2) (sub_pos.2 (F.2.1 k h))
lemma gsupp (F : Pair.Facts) {a} (ha : a<5) {r} (h : st (gg a) r ≠ 0) : bin r<850 := by
 unfold st at h; split_ifs at h with k
 --> k : bin r < 1100;  h : gg a (bin r) ≠ 0
 · exact (F.2.2.1 a ha _ k).resolve_right h
 --> k : ¬bin r < 1100;  h : 0 ≠ 0
 · simp at h
lemma osupp (F : Pair.Facts) {a} (ha : a<5) {c x} (h : orb (gg a) c x ≠ 0) : ‖x-c‖<1.7 := by
 have := gsupp F ha (r := ‖x-c‖) (fun k => h (by simp [orb,k]))
 --> this : bin ‖x - c‖ < 850
 rw [bin_lt (norm_nonneg _)] at this; norm_num [rr] at this ⊢; /-> this : ‖x - c‖ < 17 / 10  ⊢ ‖x - c‖ < 17 / 10 -/ exact this
def ib (i : ℕ) : ℝ → ℝ := (Set.Ico (rr i) (rr (i+1))).indicator 1
lemma ib0 (i r) : 0 ≤ ib i r := Set.indicator_nonneg (by simp) _
lemma ib1 {r} (h : 0 ≤ r) : ib (bin r) r=1 := Set.indicator_of_mem (s := Set.Ico _ _) (bin_mem h) _
lemma ibi (i) : ∫ r, ib i r = 1/500 := by
 rw [ib,integral_indicator_one measurableSet_Ico,Real.volume_real_Ico_of_le (rr1 i).le]; simp [rr]; /-> ⊢ (↑i + 1) / 500 - ↑i / 500 = 500⁻¹ -/ ring
def bx (i j k : ℕ) (p : ℝ×ℝ×ℝ) := ib i p.1*(ib j p.2.1*ib k p.2.2)
lemma bxi (i j k) : ∫ p, bx i j k p = 1/125000000 := by
 refine (integral_prod_mul (ib i) (fun p : ℝ×ℝ => ib j p.1*ib k p.2)).trans ?_
 --> ⊢ (∫ (x : ℝ), ib i x ∂volume) * ∫ (y : ℝ × ℝ), ib j y.1 * ib k y.2 ∂volume = 1 / 125000000
 rw [Measure.volume_eq_prod,integral_prod_mul]; /-> ⊢ (∫ (x : ℝ), ib i x ∂volume) * ((∫ (x : ℝ), ib j x) * ∫ (y : ℝ), ib k y) = 1 / 125000000 -/ norm_num [ibi]
@[fun_prop] lemma bxI (i j k) : Integrable (bx i j k) := .of_integral_ne_zero (by norm_num [bxi])
def BB (a : ℕ) (c : Space) (x : Config 2) := orb (gg a) c (x 0)^2*orb (gg a) c (x 1)^2*(hw (bin ‖x 0-x 1‖)/‖x 0-x 1‖)
lemma BBi (G : Rad.Facts) (F : Pair.Facts) {a} (ha : a<5) (c) : Integrable (BB a c) ∧ ∫ x, BB a c x ≤ 1 := by
 have mh : Measurable hw := measurable_from_nat
 let f (p : ℝ×ℝ×ℝ) := (st (gg a) p.1/p.1)^2/(4*Real.pi)*((st (gg a) p.2.1/p.2.1)^2/(4*Real.pi))*(hw (bin p.2.2)/p.2.2)
 let g (p : ℝ×ℝ×ℝ) := 8*Real.pi^2*p.1*p.2.1*p.2.2*f p
 let S := {p : ℝ×ℝ×ℝ | p.2.2<p.1+p.2.1 ∧ p.1<p.2.1+p.2.2 ∧ p.2.1<p.1+p.2.2}
 have mf : Measurable f := by fun_prop
 have mS : MeasurableSet S := by simp only [S,Set.setOf_and]; /-> ⊢ MeasurableSet ({a | a.2.2 < a.1 + a.2.1} ∩ ({a | a.1 < a.2.1 + a.2.2} ∩ {a | a.2.1 < a.1 + a.2.2})) -/ refine .inter ?_ (.inter ?_ ?_) <;> apply measurableSet_lt <;> fun_prop
 have T : Transforms (BB a c) S g := by unfold BB; simp only [orb_sq]; /-> ⊢ Transforms (fun x => (st (gg a) ‖x 0 - c‖ / ‖x 0 - c‖) ^ 2 / (4 * Real.pi) * ((st (gg a) ‖x 1 - c‖ / ‖x 1 - c‖) ^ 2 / (4 * Real.pi)) * (hw (bin ‖x 0 - x 1‖) / ‖x 0 - x 1‖)) S g -/ exact Transforms.triangle c f mf
 let t (p) (i j k : ℕ) := gd a i*gd a j/2*hw ((i-j)+(j-i)-1+k)*bx i j ((i-j)+(j-i)-1+k) p
 obtain ⟨n,hn⟩ : ∃ n, n=850 := ⟨_,rfl⟩
 let M (p) := ∑ i ∈ range n, ∑ j ∈ range n, ∑ k ∈ range (i+j+2-((i-j)+(j-i)-1)), t p i j k
 have g0 (i) : 0 ≤ gd a i := by have := rr0 i; unfold gd; /-> this : 0 ≤ rr i  ⊢ 0 ≤ if i = 0 then 0 else gg a i ^ 2 / rr i -/ split_ifs <;> positivity
 have t0 (p) : ∀ i ∈ range n, ∀ j ∈ range n, ∀ k ∈ range (i+j+2-((i-j)+(j-i)-1)), 0 ≤ t p i j k := by
  simp only [mem_range]; intro i hi j hj k hk
  --> i : ℕ;  hi : i < n;  j : ℕ;  hj : j < n;  k : ℕ;  hk : k < i + j + 2 - (i - j + (j - i) - 1)
  have := g0 i; have := g0 j
  --> this✝ : 0 ≤ gd a i;  this : 0 ≤ gd a j
  exact mul_nonneg (mul_nonneg (by positivity) (hw0 F (by omega)).le) (mul_nonneg (ib0 _ _) (mul_nonneg (ib0 _ _) (ib0 _ _)))
 have t1 (p i hi j hj) := sum_nonneg (t0 p i hi j hj)
 --> t1 : ∀ (p : ℝ × ℝ × ℝ), ∀ i ∈ range n, ∀ j ∈ range n, 0 ≤ ∑ i_1 ∈ range (i + j + 2 - (i - j + (j - i) - 1)), t p i j i_1
 have t2 (p i hi) := sum_nonneg (t1 p i hi)
 --> t2 : ∀ (p : ℝ × ℝ × ℝ), ∀ i ∈ range n, 0 ≤ ∑ i_1 ∈ range n, ∑ i_2 ∈ range (i + i_1 + 2 - (i - i_1 + (i_1 - i) - 1)), t p i i_1 i_2
 have M0 (p) : 0 ≤ M p := sum_nonneg (t2 p)
 have MI : Integrable M := by simp only [M,t]; /-> ⊢ Integrable (fun p => ∑ x ∈ range n, ∑ x_1 ∈ range n, ∑ x_2 ∈ range (x + x_1 + 2 - (x - x_1 + (x_1 - x) - 1)), gd a x * gd a x_1 / 2 * hw (x - x_1 + (x_1 - x) - 1 + x_2) * bx x x_1 (x - x_1 + (x_1 - x) - 1 + x_2) p) volume -/ fun_prop
 have M1 : ∫ p, M p ≤ 1 := by
  simp (disch := intros; fun_prop) only [M,t,integral_finsetSum,integral_const_mul,bxi]
  --> ⊢ ∑ x ∈ range n, ∑ x_1 ∈ range n, ∑ x_2 ∈ range (x + x_1 + 2 - (x - x_1 + (x_1 - x) - 1)), gd a x * gd a x_1 / 2 * hw (x - x_1 + (x_1 - x) - 1 + x_2) * (1 / 125000000) ≤ 1
  have := F.2.2.2.1 a ha
  --> this : ∑ i ∈ range 850, ∑ j ∈ range 850, gd a i * gd a j / 2 * hs i j ≤ 125000000
  simp only [hs,mul_sum] at this
  --> this : ∑ x ∈ range 850, ∑ j ∈ range 850, ∑ i ∈ range (x + j + 2 - (x - j + (j - x) - 1)), gd a x * gd a j / 2 * hw (x - j + (j - x) - 1 + i) ≤ 125000000
  simp only [← sum_mul,hn]; /-> ⊢ (∑ i ∈ range 850, ∑ i_1 ∈ range 850, ∑ i_2 ∈ range (i + i_1 + 2 - (i - i_1 + (i_1 - i) - 1)), gd a i * gd a i_1 / 2 * hw (i - i_1 + (i_1 - i) - 1 + i_2)) * (1 / 125000000) ≤ 1 -/ linarith
 have B : ∀ p ∈ S, ‖g p‖ ≤ M p := by
  rintro ⟨r,s,u⟩ ⟨h1,h2,h3⟩
  --> r s u : ℝ;  h1 : (r, s, u).2.2 < (r, s, u).1 + (r, s, u).2.1
  --> h2 : (r, s, u).1 < (r, s, u).2.1 + (r, s, u).2.2;  h3 : (r, s, u).2.1 < (r, s, u).1 + (r, s, u).2.2
  --> ⊢ ‖g (r, s, u)‖ ≤ M (r, s, u)
  dsimp only at h1 h2 h3
  --> h1 : u < r + s;  h2 : r < s + u;  h3 : s < r + u
  have r0 : 0<r := by linarith
  have s0 : 0<s := by linarith
  have u0 : 0<u := by linarith
  have e : g (r,s,u) = (st (gg a) r^2/r)*(st (gg a) s^2/s)/2*hw (bin u) := by simp only [g,f]; field_simp; /-> ⊢ 8 * st (gg a) r ^ 2 * st (gg a) s ^ 2 * hw (bin u) * 2 = st (gg a) r ^ 2 * 4 ^ 2 * st (gg a) s ^ 2 * hw (bin u) -/ ring
  rw [e]
  --> ⊢ ‖st (gg a) r ^ 2 / r * (st (gg a) s ^ 2 / s) / 2 * hw (bin u)‖ ≤ M (r, s, u)
  by_cases zr : st (gg a) r=0; /-> zr : st (gg a) r = 0 -/ simpa [zr] using M0 _
  --> zr : ¬st (gg a) r = 0
  by_cases zs : st (gg a) s=0; /-> zs : st (gg a) s = 0 -/ simpa [zs] using M0 _
  --> zs : ¬st (gg a) s = 0
  have br := gsupp F ha zr; have bs := gsupp F ha zs
  --> br : bin r < 850;  bs : bin s < 850
  have tri {r s u : ℝ} (r0 : 0<r) (s0 : 0<s) (u0 : 0<u) (h : u<r+s) : bin u<bin r+bin s+2 := by
   rw [bin_lt u0.le]; have a := (bin_mem r0.le).2; have b := (bin_mem s0.le).2
   --> ha : a✝ < 5;  T : Transforms (BB a✝ c) S g;  g0 : ∀ (i : ℕ), 0 ≤ gd a✝ i
   --> e : g (r✝, s✝, u✝) = st (gg a✝) r✝ ^ 2 / r✝ * (st (gg a✝) s✝ ^ 2 / s✝) / 2 * hw (bin u✝)
   --> zr : ¬st (gg a✝) r✝ = 0;  zs : ¬st (gg a✝) s✝ = 0;  a : r < rr (bin r + 1);  b : s < rr (bin s + 1)
   --> ⊢ u < rr (bin r + bin s + 2)
   simp only [rr] at a b ⊢; push_cast at a b ⊢; /-> a : r < (↑(bin r) + 1) / 500;  b : s < (↑(bin s) + 1) / 500  ⊢ u < (↑(bin r) + ↑(bin s) + 2) / 500 -/ linarith
  have := tri r0 s0 u0 h1; have := tri s0 u0 r0 h2; have := tri r0 u0 s0 h3
  --> this✝¹ : bin u < bin r + bin s + 2;  this✝ : bin r < bin s + bin u + 2
  --> this : bin s < bin r + bin u + 2
  have le {r} (r0 : 0<r) (b : bin r<850) : st (gg a) r^2/r ≤ gd a (bin r) := by
   rw [st,if_pos (by omega),gd]; split_ifs with z
   --> z : bin r = 0  ⊢ gg a (bin r) ^ 2 / r ≤ 0
   · simp [z,(G.2.1 a ha).2]
   --> z : ¬bin r = 0  ⊢ gg a (bin r) ^ 2 / r ≤ gg a (bin r) ^ 2 / rr (bin r)
   · exact div_le_div_of_nonneg_left (sq_nonneg _) (by unfold rr; positivity) (bin_mem r0.le).1
  have ir : bin r ∈ range n := mem_range.2 (by omega)
  have js : bin s ∈ range n := mem_range.2 (by omega)
  refine le_trans ?_ (((single_le_sum (t0 _ _ ir _ js) (a := bin u-((bin r-bin s)+(bin s-bin r)-1)) (mem_range.2 (by omega))).trans (single_le_sum (t1 _ _ ir) js)).trans (single_le_sum (t2 (r,s,u)) ir))
  --> ⊢ … ≤ t (r, s, u) (bin r) (bin s) (bin u - (bin r - bin s + (bin s - bin r) - 1))
  have := hw0 F (k := bin u) (by omega)
  --> this : 0 < hw (bin u)
  simp only [t]; rw [Nat.add_sub_cancel' (by omega),Real.norm_of_nonneg (by positivity)]
  --> ⊢ … ≤ gd a (bin r) * gd a (bin s) / 2 * hw (bin u) * bx (bin r) (bin s) (bin u) (r, s, u)
  simp only [bx,ib1 r0.le,ib1 s0.le,ib1 u0.le,mul_one]
  --> ⊢ st (gg a) r ^ 2 / r * (st (gg a) s ^ 2 / s) / 2 * hw (bin u) ≤ gd a (bin r) * gd a (bin s) / 2 * hw (bin u)
  have := le r0 br; have := le s0 bs; have := g0 (bin r)
  --> this✝¹ : st (gg a) r ^ 2 / r ≤ gd a (bin r);  this✝ : st (gg a) s ^ 2 / s ≤ gd a (bin s)
  --> this : 0 ≤ gd a (bin r)
  gcongr
 have I : IntegrableOn g S := MI.integrableOn.mono' (Measurable.aestronglyMeasurable (by fun_prop)) (ae_restrict_of_forall_mem mS B)
 refine ⟨T.1.2 I, ?_⟩
 --> ⊢ ∫ (x : Config 2), BB a c x ≤ 1
 rw [T.2]
 --> ⊢ ∫ (p : ℝ × ℝ × ℝ) in S, g p ≤ 1
 exact (setIntegral_mono_on I MI.integrableOn mS fun p hp => (le_abs_self _).trans (B p hp)).trans ((setIntegral_le_integral MI (.of_forall M0)).trans M1)
lemma soft_slow {E : Type} [NormedAddCommGroup E] [NormedSpace ℝ E] [MeasureSpace E] [BorelSpace E] {m} (hm : 0 ≤ m) {f : E → ℝ} (hf : Continuous f) : Slow fun x => softCoulomb m (f x) :=
 .of_bounded (Continuous.measurable (by fun_prop)) _ fun _ => abs_softCoulomb_le hm _
lemma srW {n} (i j : Fin n) : Weight fun x : Config n => sr ‖x i-x j‖ := by
 exact Weight.sub (by fun_prop) (soft_slow mu0 (by fun_prop)).weight
lemma pair2 (G : Rad.Facts) (F : Pair.Facts) (R : Fin 5 → Space) (hR : ∀ a b : Fin 5, a ≠ b → ∀ x, orb (gg a) (R a) x ≠ 0 → orb (gg b) (R b) x=0)
 {u : Config 2 → ℝ} (hu : Test u) : ∑ a : Fin 5, (∫ y : Config 2, orb (gg a) (R a) (y 0)*orb (gg a) (R a) (y 1)*u y)^2 ≤ ∫ y : Config 2, sr ‖y 0-y 1‖*u y^2 := by
 let f (a : Fin 5) (y : Config 2) := orb (gg a) (R a) (y 0)*orb (gg a) (R a) (y 1)*u y
 have I (a) : Integrable (f a) := by
  have := orb_rapid (G.2.1 a a.2).2 (R a)
  --> this : Rapid (orb (gg ↑a) (R a))
  simp only [f]; generalize orb (gg a) (R a) = g at *; /-> g : Space → ℝ;  this : Rapid g  ⊢ Integrable (fun y => g (y 0) * g (y 1) * u y) volume -/ fun_prop
 have J (a : Fin 5) := BBi G F a.2 (R a)
 --> J : ∀ (a : Fin 5), Integrable (BB (↑a) (R a)) volume ∧ ∫ (x : Config 2), BB (↑a) (R a) x ≤ 1
 let t (a) := ∫ y, f a y
 have K (a : Fin 5) : Integrable fun y => 2*t a*f a y-t a^2*BB a (R a) y := ((I a).const_mul _).sub ((J a).1.const_mul _)
 trans ∫ y, ∑ a, (2*t a*f a y-t a^2*BB a (R a) y)
 --> ⊢ … ≤ ∫ (y : Config 2), ∑ a, (2 * t a * f a y - t a ^ 2 * BB (↑a) (R a) y)
 · rw [integral_finsetSum _ fun a _ => K a]
   --> ⊢ … ≤ ∑ i, ∫ (a : Config 2), 2 * t i * f i a - t i ^ 2 * BB (↑i) (R i) a
   refine sum_le_sum fun a _ => ?_
   --> a : Fin 5;  x✝ : a ∈ univ  ⊢ … ≤ ∫ (a_1 : Config 2), 2 * t a * f a a_1 - t a ^ 2 * BB (↑a) (R a) a_1
   rw [integral_sub ((I a).const_mul _) ((J a).1.const_mul _),integral_const_mul,integral_const_mul]
   --> ⊢ … ≤ (2 * t a * ∫ (a_1 : Config 2), f a a_1) - t a ^ 2 * ∫ (a_1 : Config 2), BB (↑a) (R a) a_1
   change t a^2 ≤ 2*t a*t a-_
   --> ⊢ t a ^ 2 ≤ 2 * t a * t a - t a ^ 2 * ∫ (a_1 : Config 2), BB (↑a) (R a) a_1
   nlinarith [mul_le_mul_of_nonneg_left (J a).2 (sq_nonneg (t a))]
 --> ⊢ ∫ (y : Config 2), ∑ a, (2 * t a * f a y - t a ^ 2 * BB (↑a) (R a) y) ≤ …
 refine integral_mono_ae (integrable_finsetSum _ fun a _ => K a) ((srW 0 1).mul_rapid (by fun_prop)).integrable ?_
 --> ⊢ (fun y => ∑ a, (2 * t a * f a y - t a ^ 2 * BB (↑a) (R a) y)) ≤ᵐ[volume] fun y => sr ‖y 0 - y 1‖ * u y ^ 2
 filter_upwards [ae_distinct] with y hy
 --> y : Config 2;  hy : ∀ (i j : Fin 2), i ≠ j → y i ≠ y j
 --> ⊢ ∑ a, (2 * t a * f a y - t a ^ 2 * BB (↑a) (R a) y) ≤ sr ‖y 0 - y 1‖ * u y ^ 2
 have r0 : 0<‖y 0-y 1‖ := norm_pos_iff.2 (sub_ne_zero.2 (hy 0 1 (by decide)))
 have s0 : 0 ≤ sr ‖y 0-y 1‖*u y^2 := mul_nonneg (sub_nonneg.2 (softCoulomb_le _ r0)) (sq_nonneg _)
 clear_value t
 by_cases z : ∀ a : Fin 5, orb (gg a) (R a) (y 0)=0
 --> z : ∀ (a : Fin 5), orb (gg ↑a) (R a) (y 0) = 0
 · simpa [f,BB,z] using s0
 --> z : ¬∀ (a : Fin 5), orb (gg ↑a) (R a) (y 0) = 0
 obtain ⟨a,ha⟩ := not_forall.1 z
 --> a : Fin 5;  ha : ¬orb (gg ↑a) (R a) (y 0) = 0
 rw [sum_eq_single a (fun b _ hb => by simp [f,BB,hR a b hb.symm _ ha]) (by simp)]
 --> ⊢ 2 * t a * f a y - t a ^ 2 * BB (↑a) (R a) y ≤ sr ‖y 0 - y 1‖ * u y ^ 2
 by_cases hb : orb (gg a) (R a) (y 1)=0
 --> hb : orb (gg ↑a) (R a) (y 1) = 0
 · simpa [f,BB,hb] using s0
 --> hb : ¬orb (gg ↑a) (R a) (y 1) = 0
 have b : bin ‖y 0-y 1‖<1800 := by
  rw [bin_lt r0.le]; have := dist_triangle_right (y 0) (y 1) (R a); simp only [dist_eq_norm] at this
  --> this : ‖y 0 - y 1‖ ≤ ‖y 0 - R a‖ + ‖y 1 - R a‖  ⊢ ‖y 0 - y 1‖ < rr 1800
  norm_num [rr]; /-> ⊢ ‖y 0 - y 1‖ < 18 / 5 -/ linarith [osupp F a.2 ha,osupp F a.2 hb]
 simp only [f,BB]
 --> ⊢ 2 * t a * (orb (gg ↑a) (R a) (y 0) * orb (gg ↑a) (R a) (y 1) * u y) - t a ^ 2 * (orb (gg ↑a) (R a) (y 0) ^ 2 * orb (gg ↑a) (R a) (y 1) ^ 2 * (hw (bin ‖y 0 - y 1‖) / ‖y 0 - y 1‖)) ≤ sr ‖y 0 - y 1‖ * u y ^ 2
 generalize ‖y 0-y 1‖=r at *
 --> r : ℝ;  r0 : 0 < r;  s0 : 0 ≤ sr r * u y ^ 2;  b : bin r < 1800
 --> ⊢ … - t a ^ 2 * (… * (hw (bin r) / r)) ≤ sr r * u y ^ 2
 have H0 := div_pos (hw0 F b) r0
 --> H0 : 0 < hw (bin r) / r
 have H1 : 1 ≤ sr r*(hw (bin r)/r) := by
  have e1 := sub_pos.2 (F.2.1 _ b)
  --> e1 : 0 < 1 - erf (mu * rr (bin r + 1))
  have e2 := (bin_mem r0.le).2.le
  --> e2 : r ≤ rr (bin r + 1)
  have e3 := erf_mono' (mul_le_mul_of_nonneg_left e2 mu0)
  --> e3 : erf (mu * r) ≤ erf (mu * rr (bin r + 1))
  have : sr r*(hw (bin r)/r) = rr (bin r+1)^2*(1-erf (mu*r))/(r^2*(1-erf (mu*rr (bin r+1)))) := by
   rw [sr,softCoulomb_eq_erf _ r0.ne',hw]; /-> ⊢ (1 / r - erf (mu * r) / r) * (rr (bin r + 1) ^ 2 / (1 - erf (mu * rr (bin r + 1))) / r) = … -/ field_simp
  rw [this,one_le_div (by positivity)]; /-> ⊢ r ^ 2 * (1 - erf (mu * rr (bin r + 1))) ≤ rr (bin r + 1) ^ 2 * (1 - erf (mu * r)) -/ gcongr
 generalize hw (bin r)/r=H at *
 --> H : ℝ;  H0 : 0 < H;  H1 : 1 ≤ sr r * H  ⊢ … - t a ^ 2 * (… * H) ≤ sr r * u y ^ 2
 refine le_of_mul_le_mul_left ?_ H0
 --> ⊢ H * (… - …) ≤ H * (sr r * u y ^ 2)
 linear_combination sq_nonneg (u y-H*t a*orb (gg a) (R a) (y 0)*orb (gg a) (R a) (y 1))+mul_le_mul_of_nonneg_left H1 (sq_nonneg (u y))
lemma updown {ψ : Config 11 → ℝ} (hP : Pauli 6 ψ) (hψ : Rapid ψ) (n : ∫ x, ψ x^2=1) {g : Space → ℝ} (hg : Rapid g) {s t : ℕ} (h : s≠t) :
 (∫ x, g x^2)*(spinRdm₁ 6 ψ s g g+spinRdm₁ 6 ψ t g g)-(∫ x, g x^2)^2 ≤ spinRdm₂ 6 ψ s t g g g g := by
 have e (s) (P : Fock) : inner ℝ (Fock.create s g P) (Fock.create s g P) = (∫ x, g x^2)*inner ℝ P P-inner ℝ (Fock.destroy s g P) (Fock.destroy s g P) := by
  rw [Fock.inner_create,Fock.destroy_create _ _ _ hg hg,if_pos rfl,inner_sub_right,real_inner_smul_right,real_inner_comm (Fock.create _ _ _) P,Fock.inner_create]; /-> ⊢ (∫ (y : Space), g y * g y) * inner ℝ P P - … = (∫ (x : Space), g x ^ 2) * inner ℝ P P - inner ℝ ((Fock.destroy s g) P) ((Fock.destroy s g) P) -/ simp only [sq]
 have k := real_inner_self_nonneg (x := Fock.create s g (Fock.create t g (Fock.embed 6 ψ)))
 --> k : 0 ≤ inner ℝ ((Fock.create s g) ((Fock.create t g) (Fock.embed 6 ψ))) ((Fock.create s g) ((Fock.create t g) (Fock.embed 6 ψ)))
 rw [e,e,Fock.destroy_create _ _ _ hg hg,if_neg h,zero_smul,zero_sub,inner_neg_neg,e,Fock.inner_destroy₂ _ _ hP hψ hg hg hg hg,
  Fock.inner_destroy₁ _ hP hψ hg hg,Fock.inner_destroy₁ _ hP hψ hg hg,Fock.inner_embed hP hψ hψ] at k
 --> k : 0 ≤ (∫ (x : Space), g x ^ 2) * (((∫ (x : Space), g x ^ 2) * ∫ (x : Config 11), ψ x * ψ x) - spinRdm₁ 6 ψ t g g) - ((∫ (x : Space), g x ^ 2) * spinRdm₁ 6 ψ s g g - spinRdm₂ 6 ψ s t g g g g)
 simp only [← sq,n] at k; /-> k : 0 ≤ (∫ (x : Space), g x ^ 2) * ((∫ (x : Space), g x ^ 2) * 1 - spinRdm₁ 6 ψ t g g) - … -/ linarith
end W
end
end

-- Module Geo
section
namespace W
open QM Numerics Finset
lemma sites_eq (a : Fin 5) (k : Fin 3) : sites a k=SS a k := by fin_cases a <;> fin_cases k <;> simp [sites,SS] <;> norm_num
lemma nrm (x y : Space) : ‖x-y‖=√((x 0-y 0)^2+(x 1-y 1)^2+(x 2-y 2)^2) := by simp [EuclideanSpace.norm_eq,Fin.sum_univ_three]
lemma eAt (R) : energyAt R=(molecule 11 6 (List.ofFn fun a : Fin 5 => (ZZ a,R a))).groundEnergy := by
 simp [energyAt,surface,ZZ,List.ofFn_succ]
end W
end

-- Module Grid
def Grid.Facts : Prop :=
  (∀ «a» : ℕ, «a» < (5 : ℕ) → (∀ «j» : ℕ, «j» < (6 : ℕ) → (((0 : ℝ) ≤ (Numerics.«qq» «a» «j»)) ∧ ((0 : ℝ) < (Numerics.«vv» «j»))))) ∧
  (∀ «a» : ℕ, «a» < (5 : ℕ) → (∀ «i» : ℕ, «i» < (50000 : ℕ) → (∀ «s» : ℕ, «s» < (2 : ℕ) → ((((Numerics.«ee» «a» «i») - (Numerics.«UU» «a» … (the rest restates the numerics in Lean)
section
noncomputable section
namespace W
open QM Numerics Finset
lemma sof_eq (m r) : sof m r=softCoulomb m r := (softCoulomb_eq_boys m r).symm
def EE (a : ℕ) (r : ℝ) := UU a r-ZZ a/r-st (pp a) r/r
lemma Z0 (a) : 0 ≤ ZZ a := by unfold ZZ; split_ifs <;> norm_num
lemma ee_le (F : Grid.Facts) {a r} (ha : a<5) (r0 : 0<r) (b : bin r<50000) : ee a (bin r) ≤ EE a r := by
 obtain ⟨l,u⟩ := bin_mem r0.le
 --> l : rr (bin r) ≤ r;  u : r < rr (bin r + 1)
 have h0 : _*rr (bin r) ≤ -ZZ a-st (pp a) r := F.2.1 a ha _ b 0 (by omega)
 --> h0 : (ee a (bin r) - UU a (rr (bin r + 1))) * rr (bin r) ≤ -ZZ a - st (pp a) r
 have h1 : _ ≤ -ZZ a-st (pp a) r := F.2.1 a ha _ b 1 (by omega)
 --> h1 : (ee a (bin r) - UU a (rr (bin r + 1))) * rr (bin r + 1) ≤ -ZZ a - st (pp a) r
 have k : UU a (rr (bin r+1)) ≤ UU a r := sum_le_sum fun j hj => by
  --> j : ℕ;  hj : j ∈ range 6
  --> ⊢ qq a j * sof (1 / √(ww + vv j)) (rr (bin r + 1)) ≤ qq a j * sof (1 / √(ww + vv j)) r
  simp only [sof_eq]; /-> ⊢ qq a j * softCoulomb (1 / √(ww + vv j)) (rr (bin r + 1)) ≤ qq a j * softCoulomb (1 / √(ww + vv j)) r -/ exact mul_le_mul_of_nonneg_left (soft_anti (by positivity) r0.le u.le) (F.1 a ha j (mem_range.1 hj)).1
 have : ee a (bin r)-UU a (rr (bin r+1)) ≤ (-ZZ a-st (pp a) r)/r := by
  rw [le_div_iff₀ r0]; /-> ⊢ (ee a (bin r) - UU a (rr (bin r + 1))) * r ≤ -ZZ a - st (pp a) r -/ rcases le_total 0 (ee a (bin r)-UU a (rr (bin r+1))) with h|h <;> nlinarith
 unfold EE; /-> ⊢ ee a (bin r) ≤ UU a r - ZZ a / r - st (pp a) r / r -/ linear_combination this+k
lemma ef_le (F : Grid.Facts) {a} {r : ℝ} (ha : a<5) (h : 9 ≤ r) : ef a ≤ EE a r ∧ st (th a) r=0 := by
 have r0 : 0<r := by linarith
 have b : 4500 ≤ bin r := by rw [le_bin r0.le]; norm_num [rr]; /-> ⊢ 9 ≤ r -/ linarith
 refine ⟨?_,if_neg (by omega)⟩
 --> ⊢ ef a ≤ EE a r
 obtain ⟨f,g⟩ := F.2.2.1 a ha
 --> f : ef a ≤ -ZZ a / 100;  g : ∀ i < 50000, i < 4500 ∨ ef a ≤ ee a i
 by_cases c : bin r<50000
 --> c : bin r < 50000
 · exact ((g _ c).resolve_left (by omega)).trans (ee_le F ha r0 c)
 --> c : ¬bin r < 50000
 have k : 0 ≤ UU a r := sum_nonneg fun j hj => by
  --> j : ℕ;  hj : j ∈ range 6  ⊢ 0 ≤ qq a j * sof (1 / √(ww + vv j)) r
  rw [sof_eq]; /-> ⊢ 0 ≤ qq a j * softCoulomb (1 / √(ww + vv j)) r -/ exact mul_nonneg (F.1 a ha j (mem_range.1 hj)).1 (softCoulomb_nonneg (by positivity) _)
 rw [EE,st,if_neg (by omega),zero_div]
 --> ⊢ ef a ≤ UU a r - ZZ a / r - 0
 rw [bin_lt r0.le] at c; norm_num [rr] at c
 --> c : 100 ≤ r
 linarith [div_le_div_of_nonneg_left (Z0 a) (by norm_num) c]
def In (k : Fin 3) (i : ℕ) (x : Space) : Prop := XX k i<x k ∧ x k<XX k (i+1)
instance (k i x) : Decidable (In k i x) := inferInstanceAs (Decidable (_ ∧ _))
lemma Xle (F : Grid.Facts) (k : Fin 3) {i j} (h : i ≤ j) (hj : j ≤ NN k) : XX k i ≤ XX k j := by
 rcases h.eq_or_lt with rfl|h; /-> h : i ≤ i;  hj : i ≤ NN ↑k  ⊢ XX (↑k) i ≤ XX (↑k) i -/ rfl
 --> h : i < j
 exact (F.2.2.2.2.2.1 k k.2 j (by omega) i h).le
lemma In_uniq (F : Grid.Facts) {k : Fin 3} {i j x} (hi : i<NN k) (hj : j<NN k) (a : In k i x) (b : In k j x) : j=i := by
 rcases lt_trichotomy j i with h|h|h
 --> h : j < i
 · linarith [Xle F k (show j+1 ≤ i from h) hi.le,a.1,b.2]
 --> h : j = i
 · exact h
 --> h : i < j
 · linarith [Xle F k (show i+1 ≤ j from h) hj.le,a.2,b.1]
def chi (k : Fin 3) (i : ℕ) (x : Space) : ℝ := if In k i x then 1 else 0
lemma chi_slow (k i) : Slow (chi k i) := .of_bounded (Measurable.ite (show MeasurableSet ((fun x : Space => x k) ⁻¹' Set.Ioo (XX k i) (XX k (i+1))) from measurableSet_Ioo.preimage (by fun_prop)) measurable_const measurable_const) 1 fun x => by unfold chi; /-> ⊢ |if In k i x then 1 else 0| ≤ 1 -/ split_ifs <;> simp
def pick (k : Fin 3) (x : Space) (f : ℕ → ℝ) := ∑ i ∈ range (NN k), chi k i x*f i
lemma pick_in (F : Grid.Facts) {k : Fin 3} {i x} (hi : i<NN k) (h : In k i x) (f) : pick k x f=f i := by
 rw [pick,sum_eq_single_of_mem i (mem_range.2 hi)]; /-> ⊢ chi k i x * f i = f i -/ simp [chi,h]
 --> ⊢ ∀ b ∈ range (NN ↑k), b ≠ i → chi k b x * f b = 0
 intro j hj n; /-> j : ℕ;  hj : j ∈ range (NN ↑k);  n : j ≠ i  ⊢ chi k j x * f j = 0 -/ rw [chi,if_neg fun b => n (In_uniq F hi (mem_range.1 hj) h b),zero_mul]
def Out (k : Fin 3) (x : Space) := x k ≤ XX k 0 ∨ XX k (NN k) ≤ x k
lemma pick_out (F : Grid.Facts) {k x} (h : Out k x) (f) : pick k x f=0 := sum_eq_zero fun i hi => by
 --> ⊢ chi k i x * f i = 0
 rw [mem_range] at hi
 --> hi : i < NN ↑k
 rw [chi,if_neg,zero_mul]; rintro ⟨a,b⟩
 --> a : XX (↑k) i < x.ofLp k;  b : x.ofLp k < XX (↑k) (i + 1)  ⊢ False
 rcases h with h|h <;> linarith [Xle F k (Nat.zero_le i) hi.le,Xle F k (show i+1 ≤ _ from hi) le_rfl]
lemma pick0 (k x) : pick k x (fun _ => 0)=0 := by simp [pick]
lemma wd_pick {a b : Fin 3} (n : b≠a) {f g : ℕ → Space → ℝ} (h : ∀ i, WeakDeriv (unit a) (fun x => chi b i x*f i x) (fun x => chi b i x*g i x)) : True := trivial
def clp (a : Fin 3) (i : ℕ) (x : Space) := min (x a) (XX a (i+1))-min (x a) (XX a i)
lemma dmin {s c t : ℝ} (h : s+t≠c) : HasDerivAt (fun t => min (s+t) c) (if s+t<c then 1 else 0) t := by
 have C : ContinuousAt (fun t => s+t) t := by fun_prop
 split_ifs with k
 --> k : s + t < c  ⊢ HasDerivAt (fun t => min (s + t) c) 1 t
 · exact ((hasDerivAt_id' t).const_add s).congr_of_eventuallyEq ((C.eventually (gt_mem_nhds k)).mono fun y hy => min_eq_left hy.le)
 --> k : ¬s + t < c  ⊢ HasDerivAt (fun t => min (s + t) c) 0 t
 · exact (hasDerivAt_const t c).congr_of_eventuallyEq ((C.eventually (lt_mem_nhds (lt_of_le_of_ne (not_lt.1 k) h.symm))).mono fun y hy => min_eq_right hy.le)
lemma wd1 {a b c : Fin 3} (hb : b≠a) (hc : c≠a) (i j k) (h : XX a i ≤ XX a (i+1)) :
 WeakDeriv (unit a) (fun x => chi b j x*chi c k x*clp a i x) (fun x => chi b j x*chi c k x*chi a i x) := by
 have s := (chi_slow b j).mul (chi_slow c k)
 --> s : Slow fun x => chi b j x * chi c k x
 refine .of_lines (s.mul (Tempered.slow (by unfold clp; fun_prop))).weight (s.mul (chi_slow a i)).weight (.of_forall fun x => ?_)
 --> x : Space
 --> ⊢ (Continuous fun t => chi b j (x + t • unit a) * chi c k (x + t • unit a) * clp a i (x + t • unit a)) ∧ {t | ¬HasDerivAt (fun t => chi b j (x + t • unit a) * chi c k (x + t • unit a) * clp a i (x + t • unit a)) (chi b j (x + t • unit a) * chi c k (x + t • unit a) * chi a i (x + t • unit a)) t}.Countable
 have e {b} (hb : b≠a) (j) (t : ℝ) : chi b j (x+t • unit a)=chi b j x := if_congr (by simp [In,unit,hb]) rfl rfl
 have e2 (t : ℝ) : (x+t • unit a) a=x a+t := by simp [unit]
 simp only [e hb,e hc,clp,e2]
 --> ⊢ (Continuous fun t => chi b j x * chi c k x * (min (x.ofLp a + t) (XX (↑a) (i + 1)) - min (x.ofLp a + t) (XX (↑a) i))) ∧ {t | ¬HasDerivAt (fun t => chi b j x * chi c k x * (min (x.ofLp a + t) (XX (↑a) (i + 1)) - min (x.ofLp a + t) (XX (↑a) i))) (chi b j x * chi c k x * chi a i (x + t • unit a)) t}.Countable
 refine ⟨by fun_prop,(Set.toFinite {XX a i-x a,XX a (i+1)-x a}).countable.mono fun t ht => ?_⟩
 --> t : ℝ
 --> ht : t ∈ {t | ¬HasDerivAt (fun t => chi b j x * chi c k x * (min (x.ofLp a + t) (XX (↑a) (i + 1)) - min (x.ofLp a + t) (XX (↑a) i))) (chi b j x * chi c k x * chi a i (x + t • unit a)) t}
 --> ⊢ t ∈ {XX (↑a) i - x.ofLp a, XX (↑a) (i + 1) - x.ofLp a}
 by_contra n; apply ht
 --> n : t ∉ {XX (↑a) i - x.ofLp a, XX (↑a) (i + 1) - x.ofLp a}
 --> ⊢ HasDerivAt (fun t => chi b j x * chi c k x * (min (x.ofLp a + t) (XX (↑a) (i + 1)) - min (x.ofLp a + t) (XX (↑a) i))) (chi b j x * chi c k x * chi a i (x + t • unit a)) t
 have n1 : x a+t≠XX a i := fun h => n (by simp [← h])
 have n2 : x a+t≠XX a (i+1) := fun h => n (by simp [← h])
 refine HasDerivAt.const_mul _ (((dmin n2).fun_sub (dmin n1)).congr_deriv ?_)
 --> ⊢ ((if x.ofLp a + t < XX (↑a) (i + 1) then 1 else 0) - if x.ofLp a + t < XX (↑a) i then 1 else 0) = chi a i (x + t • unit a)
 simp only [chi,In,e2]; /-> ⊢ … = if XX (↑a) i < x.ofLp a + t ∧ x.ofLp a + t < XX (↑a) (i + 1) then 1 else 0 -/ rcases n1.lt_or_gt with p|p <;> rcases n2.lt_or_gt with q|q <;> first | (exfalso; linarith) | simp [p,q,p.not_gt,q.not_gt]
def slp (a : Fin 3) (G : ℕ → ℝ) (i : ℕ) := (G (i+1)-G i)/(XX a (i+1)-XX a i)
def lin (a : Fin 3) (G : ℕ → ℝ) (x : Space) := ∑ i ∈ range (NN a), slp a G i*clp a i x
def fld (a b c : Fin 3) (G : ℕ → ℕ → ℕ → ℝ) (x : Space) := pick b x fun j => pick c x fun k => lin a (G j k) x
def dfl (a b c : Fin 3) (G : ℕ → ℕ → ℕ → ℝ) (x : Space) := pick b x fun j => pick c x fun k => pick a x (slp a (G j k))
lemma wd (F : Grid.Facts) {a b c : Fin 3} (hb : b≠a) (hc : c≠a) (G) : WeakDeriv (unit a) (fld a b c G) (dfl a b c G) := by
 have := WeakDeriv.sum (range (NN b)) fun j _ => WeakDeriv.sum (range (NN c)) fun k _ => WeakDeriv.sum (range (NN a)) fun i hi =>
  (wd1 hb hc i j k (Xle F a (by omega) (mem_range.1 hi))).const_mul (slp a (G j k) i)
 --> this : WeakDeriv (unit a) (fun x => ∑ a_1 ∈ range (NN ↑b), ∑ a_2 ∈ range (NN ↑c), ∑ a_3 ∈ range (NN ↑a), slp a (G a_1 a_2) a_3 * (chi b a_1 x * chi c a_2 x * clp a a_3 x)) fun x => ∑ a_1 ∈ range (NN ↑b), ∑ a_2 ∈ range (NN ↑c), ∑ a_3 ∈ range (NN ↑a), slp a (G a_1 a_2) a_3 * (chi b a_1 x * chi c a_2 x * chi a a_3 x)
 convert this using 1 <;> ext x <;> simp only [fld,dfl,pick,lin,mul_sum] <;>
  exact sum_congr rfl fun _ _ => sum_congr rfl fun _ _ => sum_congr rfl fun _ _ => by ring
lemma lin_lo (F : Grid.Facts) {a : Fin 3} {n} {x : Space} (G) (hn : n ≤ NN a) (h : XX a n ≤ x a) : ∑ i ∈ range n, slp a G i*clp a i x=G n-G 0 := by
 rw [← sum_range_sub]; refine sum_congr rfl fun i hi => ?_
 --> i : ℕ;  hi : i ∈ range n  ⊢ slp a G i * clp a i x = G (i + 1) - G i
 rw [mem_range] at hi
 --> hi : i < n
 rw [clp,min_eq_right ((Xle F a hi hn).trans h),min_eq_right ((Xle F a hi.le hn).trans h)]
 --> ⊢ slp a G i * (XX (↑a) i.succ - XX (↑a) i) = G (i + 1) - G i
 exact div_mul_cancel₀ _ (sub_pos.2 (F.2.2.2.2.2.1 a a.2 (i+1) (by omega) i (by omega))).ne'
lemma clp0 (F : Grid.Facts) {a : Fin 3} {n i} {x : Space} (hn : n ≤ i) (hi : i<NN a) (h : x a ≤ XX a n) : clp a i x=0 := by
 rw [clp,min_eq_left (h.trans (Xle F a (by omega) hi)),min_eq_left (h.trans (Xle F a hn hi.le)),sub_self]
lemma lin_out (F : Grid.Facts) {a x} (h : Out a x) (G : ℕ → ℝ) (g0 : G 0=0) (g1 : G (NN a)=0) : lin a G x=0 := by
 rcases h with h|h
 --> h : x.ofLp a ≤ XX (↑a) 0
 · exact sum_eq_zero fun i hi => by rw [clp0 F (Nat.zero_le i) (mem_range.1 hi) h,mul_zero]
 --> h : XX (↑a) (NN ↑a) ≤ x.ofLp a
 · rw [lin,lin_lo F G le_rfl h,g0,g1,sub_self]
lemma sqmax {p q x : ℝ} (a : p ≤ x) (b : x ≤ q) : x^2 ≤ max (p^2) (q^2) := by
 rcases le_total 0 x with h|h
 · exact le_max_of_le_right (by nlinarith)
 · exact le_max_of_le_left (by nlinarith)
lemma lin_in (F : Grid.Facts) {a : Fin 3} {i x} (hi : i<NN a) (h : In a i x) (G : ℕ → ℝ) (g0 : G 0=0) {w v : ℝ} (w0 : 0<w) (l : w ≤ v) :
 gain (G i) (G (i+1)) (XX a (i+1)-XX a i) w ≤ slp a G i-lin a G x^2/v := by
 have e : lin a G x=G i+slp a G i*(x a-XX a i) := by
  rw [lin,← sum_subset (range_mono (show i+1 ≤ _ from hi)) (fun j hj n => by rw [clp0 F (not_lt.1 (mt mem_range.2 n)) (mem_range.1 hj) h.2.le,mul_zero]),
   sum_range_succ,lin_lo F G hi.le h.1.le,g0,sub_zero,clp,min_eq_left h.2.le,min_eq_right h.1.le]
 have e2 : slp a G i*(XX a (i+1)-XX a i)=G (i+1)-G i := div_mul_cancel₀ _ (sub_pos.2 (h.1.trans h.2)).ne'
 obtain ⟨h1,h2⟩ := h
 --> h1 : XX (↑a) i < x.ofLp a;  h2 : x.ofLp a < XX (↑a) (i + 1)
 have : lin a G x^2 ≤ max (G i^2) (G (i+1)^2) := by
  rcases le_total 0 (slp a G i) with s|s
  --> s : 0 ≤ slp a G i
  · apply sqmax <;> nlinarith
  --> s : slp a G i ≤ 0
  · rw [max_comm]; /-> ⊢ lin a G x ^ 2 ≤ max (G (i + 1) ^ 2) (G i ^ 2) -/ apply sqmax <;> nlinarith
 unfold gain slp; /-> ⊢ (G (i + 1) - G i) / (XX (↑a) (i + 1) - XX (↑a) i) - max (G i ^ 2) (G (i + 1) ^ 2) / w ≤ (G (i + 1) - G i) / (XX (↑a) (i + 1) - XX (↑a) i) - lin a G x ^ 2 / v -/ gcongr
lemma coord_ne (k : Fin 3) (c : ℝ) : ∀ᵐ x : Space, x k≠c :=
 (PiLp.volume_preserving_ofLp (Fin 3)).quasiMeasurePreserving.ae (Measure.ae_eval_ne (fun _ : Fin 3 => (volume : Measure ℝ)) k c)
lemma find {k : Fin 3} {x : Space} (h : ¬Out k x) (n : ∀ i, x k≠XX k i) : ∃ i<NN k, In k i x := by
 simp only [Out,not_or,not_le] at h
 --> h : XX (↑k) 0 < x.ofLp k ∧ x.ofLp k < XX (↑k) (NN ↑k)
 obtain ⟨a,b⟩ := h
 --> a : XX (↑k) 0 < x.ofLp k;  b : x.ofLp k < XX (↑k) (NN ↑k)
 generalize NN k=N at *
 --> N : ℕ;  b : x.ofLp k < XX (↑k) N  ⊢ ∃ i < N, In k i x
 induction N with
 --> b : x.ofLp k < XX (↑k) 0  ⊢ ∃ i < 0, In k i x
 | zero => linarith
 | succ N ih =>
  --> ih : x.ofLp k < XX (↑k) N → ∃ i < N, In k i x;  b : x.ofLp k < XX (↑k) (N + 1)
  --> ⊢ ∃ i < N + 1, In k i x
  rcases (n N).lt_or_gt with c|c
  --> c : x.ofLp k < XX (↑k) N
  · obtain ⟨i,hi,h⟩ := ih c; /-> i : ℕ;  hi : i < N;  h : In k i x -/ exact ⟨i,by omega,h⟩
  --> c : XX (↑k) N < x.ofLp k
  · exact ⟨N,by omega,c,b⟩
lemma rmin {M f : ℕ → ℝ} {i : ℕ} (h : ∀ n, M n=if n=0 then f i else min (M (n-1)) (f (i+n))) {j n} (a : i ≤ j) (b : j < i + n + 1) : M n ≤ f j := by
 induction n with
 --> b : j < i + 0 + 1  ⊢ M 0 ≤ f j
 | zero => rw [h,show j=i by omega]; /-> ⊢ (if 0 = 0 then f i else min (M (0 - 1)) (f (i + 0))) ≤ f i -/ simp
 | succ n ih =>
  --> ih : j < i + n + 1 → M n ≤ f j;  b : j < i + (n + 1) + 1  ⊢ M (n + 1) ≤ f j
  rw [h,if_neg (by omega)]
  --> ⊢ min (M (n + 1 - 1)) (f (i + (n + 1))) ≤ f j
  by_cases e : j=i+(n+1)
  --> e : j = i + (n + 1)
  · rw [e]; /-> ⊢ min (M (n + 1 - 1)) (f (i + (n + 1))) ≤ f (i + (n + 1)) -/ exact min_le_right _ _
  --> e : ¬j = i + (n + 1)
  · exact (min_le_left _ _).trans (ih (by omega))
lemma dbd {k i x} (h : In k i x) (a : Fin 5) : dlo a k i ≤ (x k-sites a k)^2 ∧ (x k-sites a k)^2 ≤ dhi a k i := by
 obtain ⟨h1,h2⟩ := h
 --> h1 : XX (↑k) i < x.ofLp k;  h2 : x.ofLp k < XX (↑k) (i + 1)
 rw [sites_eq]; refine ⟨?_,sqmax (by linarith) (by linarith)⟩
 --> ⊢ dlo (↑a) (↑k) i ≤ (x.ofLp k - SS ↑a ↑k) ^ 2
 rw [← sq_abs (x k-_)]
 --> ⊢ dlo (↑a) (↑k) i ≤ |x.ofLp k - SS ↑a ↑k| ^ 2
 exact pow_le_pow_left₀ (le_max_left _ _) (max_le (abs_nonneg _) (max_le (by linarith [le_abs_self (x k-SS a k)]) (by linarith [neg_abs_le (x k-SS a k)]))) 2
def wt (R : Fin 5 → Space) (x : Space) := (1-∑ a : Fin 5, st (th a) ‖x-R a‖)/2
lemma grid (F : Grid.Facts) {R : Fin 5 → Space} (hR : ∀ a, ‖R a-sites a‖ ≤ 0.15) {u : Space → ℝ} (hu : Test u)
 (w1 : Weight (wt R)) (w2 : Weight fun x => rho-∑ a : Fin 5, EE a ‖x-R a‖) :
 ∫ x, (rho-∑ a : Fin 5, EE a ‖x-R a‖)*u x^2 ≤ ∫ x, wt R x*gradSq u x := by
 simp only [gradSq,mul_sum]
 --> ⊢ ∫ (x : Space), (rho - ∑ a, EE ↑a ‖x - R a‖) * u x ^ 2 ≤ ∫ (x : Space), ∑ i, wt R x * pd (unit i) u x ^ 2
 refine barta (e := unit) (F := ![fld 0 1 2 G0,fld 1 0 2 G1,fld 2 0 1 G2]) (F' := ![dfl 0 1 2 G0,dfl 1 0 2 G1,dfl 2 0 1 G2]) (w := fun _ => wt R) hu
  (fun k => by fin_cases k <;> exact wd F (by decide) (by decide) _) (fun _ => w1) w2 ?_
 --> ⊢ ∀ᵐ (x : Space), (∀ (k : Fin 3), 0 ≤ wt R x ∧ (wt R x = 0 → ![fld 0 1 2 G0, fld 1 0 2 G1, fld 2 0 1 G2] k x = 0)) ∧ rho - ∑ a, EE ↑a ‖x - R a‖ ≤ ∑ k, (![dfl 0 1 2 G0, dfl 1 0 2 G1, dfl 2 0 1 G2] k x - ![fld 0 1 2 G0, fld 1 0 2 G1, fld 2 0 1 G2] k x ^ 2 / wt R x)
 filter_upwards [ae_all_iff.2 fun k : Fin 3 => ae_all_iff.2 fun i : ℕ => coord_ne k (XX k i),ae_all_iff.2 fun a => volume.ae_ne (R a)] with x n1 n2
 --> x : Space;  n1 : ∀ (i : Fin 3) (i_1 : ℕ), x.ofLp i ≠ XX (↑i) i_1;  n2 : ∀ (i : Fin 5), x ≠ R i
 obtain ⟨-,-,-,f4,f5,-,f7,f8,-⟩ := id F
 --> f4 : rho ≤ ∑ a ∈ range 5, ef a
 --> f5 : ∀ a < 5, ∀ k < 3, XX k 0 + 9.15 ≤ SS a k ∧ SS a k + 9.15 ≤ XX k (NN k)
 --> f7 : ∀ i < NN 0, ∀ j < NN 1, ∀ k < NN 2, ∀ a < 5, blo a i j k + bln a i j k < 50000 ∧ (blo a i j k = 0 ∨ rr (blo a i j k) + 0.15 ≤ √(dlo a 0 i + dlo a 1 j + dlo a 2 k)) ∧ √(dhi a 0 i + dhi a 1 j + dhi a 2 k) + 0.15 < rr (blo a i j k + bln a i j k + 1)
 --> f8 : ∀ i < NN 0, ∀ j < NN 1, ∀ k < NN 2, 0 < wc i j k ∧ rho ≤ ∑ a ∈ range 5, emin a (blo a i j k) (bln a i j k) + gain (G0 j k i) (G0 j k (i + 1)) (XX 0 (i + 1) - XX 0 i) (wc i j k) + gain (G1 i k j) (G1 i k (j + 1)) (XX 1 (j + 1) - XX 1 j) (wc i j k) + gain (G2 i j k) (G2 i j (k + 1)) (XX 2 (k + 1) - XX 2 k) (wc i j k)
 have tr (a) : ‖x-sites a‖-0.15 ≤ ‖x-R a‖ ∧ ‖x-R a‖ ≤ ‖x-sites a‖+0.15 := by
  have p := dist_triangle x (R a) (sites a); have q := dist_triangle_right x (R a) (sites a)
  --> p : dist x (sites a) ≤ dist x (R a) + dist (R a) (sites a)
  --> q : dist x (R a) ≤ dist x (sites a) + dist (R a) (sites a)
  simp only [dist_eq_norm] at p q; /-> p : ‖x - sites a‖ ≤ ‖x - R a‖ + ‖R a - sites a‖;  q : ‖x - R a‖ ≤ ‖x - sites a‖ + ‖R a - sites a‖ -/ constructor <;> linarith [hR a]
 suffices h : 0<wt R x ∧ rho-∑ a : Fin 5, EE a ‖x-R a‖ ≤ (dfl 0 1 2 G0 x-fld 0 1 2 G0 x^2/wt R x)+(dfl 1 0 2 G1 x-fld 1 0 2 G1 x^2/wt R x)+(dfl 2 0 1 G2 x-fld 2 0 1 G2 x^2/wt R x) from
  ⟨fun k => ⟨h.1.le,fun e => absurd e h.1.ne'⟩,by rw [Fin.sum_univ_three]; exact h.2⟩
 by_cases o : ∃ k, Out k x
 --> o : ∃ k, Out k x
 · obtain ⟨k,o⟩ := o
   --> k : Fin 3;  o : Out k x
   have far (a : Fin 5) := ef_le F a.2 (r := ‖x-R a‖) (by
    --> a : Fin 5  ⊢ 9 ≤ ‖x - R a‖
    have p := PiLp.norm_apply_le (x-sites a) k
    --> p : ‖(x - sites a).ofLp k‖ ≤ ‖x - sites a‖
    simp only [PiLp.sub_apply,Real.norm_eq_abs,abs_le,sites_eq] at p
    --> p : -‖x - sites a‖ ≤ x.ofLp k - SS ↑a ↑k ∧ x.ofLp k - SS ↑a ↑k ≤ ‖x - sites a‖
    have q := f5 a a.2 k k.2
    --> q : XX (↑k) 0 + 9.15 ≤ SS ↑a ↑k ∧ SS ↑a ↑k + 9.15 ≤ XX (↑k) (NN ↑k)
    rcases o with o|o <;> linarith [(tr a).1,p.1,p.2,q.1,q.2])
   --> far : ∀ (a : Fin 5), ef ↑a ≤ EE ↑a ‖x - R a‖ ∧ st (th ↑a) ‖x - R a‖ = 0
   refine ⟨by simp [wt,fun a => (far a).2],?_⟩
   --> ⊢ rho - ∑ a, EE ↑a ‖x - R a‖ ≤ dfl 0 1 2 G0 x - fld 0 1 2 G0 x ^ 2 / wt R x + (dfl 1 0 2 G1 x - fld 1 0 2 G1 x ^ 2 / wt R x) + (dfl 2 0 1 G2 x - fld 2 0 1 G2 x ^ 2 / wt R x)
   rw [sum_range] at f4
   --> f4 : rho ≤ ∑ i, ef ↑i
   have := f4.trans (sum_le_sum fun a _ => (far a).1)
   --> this : rho ≤ ∑ i, EE ↑i ‖x - R i‖
   obtain rfl|rfl|rfl : k=0 ∨ k=1 ∨ k=2 := by omega
   · simpa [fld,dfl,pick_out F o,pick0,fun i j => lin_out F o (G0 i j) (by simp [G0]) (by simp [G0])] using this
   · simpa [fld,dfl,pick_out F o,pick0,fun i j => lin_out F o (G1 i j) (by simp [G1]) (by simp [G1])] using this
   · simpa [fld,dfl,pick_out F o,pick0,fun i j => lin_out F o (G2 i j) (by simp [G2]) (by simp [G2])] using this
 --> o : ¬∃ k, Out k x
 rw [not_exists] at o
 --> o : ∀ (x_1 : Fin 3), ¬Out x_1 x
 obtain ⟨i,hi,I⟩ := find (o 0) (n1 0)
 --> i : ℕ;  hi : i < NN ↑0;  I : In 0 i x
 obtain ⟨j,hj,J⟩ := find (o 1) (n1 1)
 --> j : ℕ;  hj : j < NN ↑1;  J : In 1 j x
 obtain ⟨k,hk,K⟩ := find (o 2) (n1 2)
 --> k : ℕ;  hk : k < NN ↑2;  K : In 2 k x
 have B (a : Fin 5) : emin a (blo a i j k) (bln a i j k) ≤ EE a ‖x-R a‖ ∧ tmin a (blo a i j k) (bln a i j k) ≤ -st (th a) ‖x-R a‖ := by
  obtain ⟨s,p,q⟩ := f7 i hi j hj k hk a a.2
  --> s : blo (↑a) i j k + bln (↑a) i j k < 50000
  --> p : blo (↑a) i j k = 0 ∨ rr (blo (↑a) i j k) + 0.15 ≤ √(dlo (↑a) 0 i + dlo (↑a) 1 j + dlo (↑a) 2 k)
  --> q : √(dhi (↑a) 0 i + dhi (↑a) 1 j + dhi (↑a) 2 k) + 0.15 < rr (blo (↑a) i j k + bln (↑a) i j k + 1)
  have l : √(dlo a 0 i+dlo a 1 j+dlo a 2 k) ≤ ‖x-sites a‖ := by rw [nrm]; /-> ⊢ … ≤ √((x.ofLp 0 - (sites a).ofLp 0) ^ 2 + (x.ofLp 1 - (sites a).ofLp 1) ^ 2 + (x.ofLp 2 - (sites a).ofLp 2) ^ 2) -/ exact Real.sqrt_le_sqrt (add_le_add_three (dbd I a).1 (dbd J a).1 (dbd K a).1)
  have m : ‖x-sites a‖ ≤ √(dhi a 0 i+dhi a 1 j+dhi a 2 k) := by rw [nrm]; /-> ⊢ √((x.ofLp 0 - (sites a).ofLp 0) ^ 2 + (x.ofLp 1 - (sites a).ofLp 1) ^ 2 + (x.ofLp 2 - (sites a).ofLp 2) ^ 2) ≤ … -/ exact Real.sqrt_le_sqrt (add_le_add_three (dbd I a).2 (dbd J a).2 (dbd K a).2)
  have b1 : blo a i j k ≤ bin ‖x-R a‖ := by
   rcases p with p|p; /-> p : blo (↑a) i j k = 0 -/ omega
   --> p : rr (blo (↑a) i j k) + 0.15 ≤ √(dlo (↑a) 0 i + dlo (↑a) 1 j + dlo (↑a) 2 k)
   rw [le_bin (norm_nonneg _)]; /-> ⊢ rr (blo (↑a) i j k) ≤ ‖x - R a‖ -/ linarith [(tr a).1]
  have b2 : bin ‖x-R a‖<blo a i j k+bln a i j k+1 := by rw [bin_lt (norm_nonneg _)]; /-> ⊢ ‖x - R a‖ < rr (blo (↑a) i j k + bln (↑a) i j k + 1) -/ linarith [(tr a).2]
  exact ⟨(rmin (f := ee a) (fun n => by rw [emin]) b1 b2).trans (ee_le F a.2 (norm_pos_iff.2 (sub_ne_zero.2 (n2 a))) (by omega)),rmin (f := nt a) (fun n => by rw [tmin]) b1 b2⟩
 obtain ⟨w0,E⟩ := f8 i hi j hj k hk
 --> w0 : 0 < wc i j k
 --> E : rho ≤ ∑ a ∈ range 5, emin a (blo a i j k) (bln a i j k) + gain (G0 j k i) (G0 j k (i + 1)) (XX 0 (i + 1) - XX 0 i) (wc i j k) + gain (G1 i k j) (G1 i k (j + 1)) (XX 1 (j + 1) - XX 1 j) (wc i j k) + gain (G2 i j k) (G2 i j (k + 1)) (XX 2 (k + 1) - XX 2 k) (wc i j k)
 have l : wc i j k ≤ wt R x := by
  have := sum_le_sum (s := univ) fun a _ => (B a).2
  --> this : ∑ i_1, tmin (↑i_1) (blo (↑i_1) i j k) (bln (↑i_1) i j k) ≤ ∑ i, -st (th ↑i) ‖x - R i‖
  rw [sum_neg_distrib] at this
  --> this : ∑ i_1, tmin (↑i_1) (blo (↑i_1) i j k) (bln (↑i_1) i j k) ≤ -∑ x_1, st (th ↑x_1) ‖x - R x_1‖
  rw [wc,wt,sum_range]; /-> ⊢ (1 + ∑ i_1, tmin (↑i_1) (blo (↑i_1) i j k) (bln (↑i_1) i j k)) / 2 ≤ (1 - ∑ a, st (th ↑a) ‖x - R a‖) / 2 -/ linarith
 refine ⟨w0.trans_le l,?_⟩
 --> ⊢ rho - ∑ a, EE ↑a ‖x - R a‖ ≤ dfl 0 1 2 G0 x - fld 0 1 2 G0 x ^ 2 / wt R x + (dfl 1 0 2 G1 x - fld 1 0 2 G1 x ^ 2 / wt R x) + (dfl 2 0 1 G2 x - fld 2 0 1 G2 x ^ 2 / wt R x)
 simp only [fld,dfl,pick_in F hi I,pick_in F hj J,pick_in F hk K]
 --> ⊢ rho - ∑ a, EE ↑a ‖x - R a‖ ≤ slp 0 (G0 j k) i - lin 0 (G0 j k) x ^ 2 / wt R x + (slp 1 (G1 i k) j - lin 1 (G1 i k) x ^ 2 / wt R x) + (slp 2 (G2 i j) k - lin 2 (G2 i j) x ^ 2 / wt R x)
 rw [sum_range] at E
 --> E : rho ≤ ∑ i_1, emin (↑i_1) (blo (↑i_1) i j k) (bln (↑i_1) i j k) + … + … + …
 have a0 := lin_in F hi I (G0 j k) (by simp [G0]) w0 l
 --> a0 : gain (G0 j k i) (G0 j k (i + 1)) (XX (↑0) (i + 1) - XX (↑0) i) (wc i j k) ≤ slp 0 (G0 j k) i - lin 0 (G0 j k) x ^ 2 / wt R x
 have a1 := lin_in F hj J (G1 i k) (by simp [G1]) w0 l
 --> a1 : gain (G1 i k j) (G1 i k (j + 1)) (XX (↑1) (j + 1) - XX (↑1) j) (wc i j k) ≤ slp 1 (G1 i k) j - lin 1 (G1 i k) x ^ 2 / wt R x
 have a2 := lin_in F hk K (G2 i j) (by simp [G2]) w0 l
 --> a2 : gain (G2 i j k) (G2 i j (k + 1)) (XX (↑2) (k + 1) - XX (↑2) k) (wc i j k) ≤ slp 2 (G2 i j) k - lin 2 (G2 i j) x ^ 2 / wt R x
 simp only [Fin.val_zero,Fin.val_one,Fin.val_two] at a0 a1 a2
 --> a0 : gain (G0 j k i) (G0 j k (i + 1)) (XX 0 (i + 1) - XX 0 i) (wc i j k) ≤ …
 --> a1 : gain (G1 i k j) (G1 i k (j + 1)) (XX 1 (j + 1) - XX 1 j) (wc i j k) ≤ …
 --> a2 : gain (G2 i j k) (G2 i j (k + 1)) (XX 2 (k + 1) - XX 2 k) (wc i j k) ≤ …
 linarith [sum_le_sum (s := univ) fun a _ => (B a).1]
end W
end
end

-- Module Cell
section
noncomputable section
namespace W
open QM Numerics Finset
lemma ftc_le {a b : ℝ} (h : a ≤ b) {P p f : ℝ → ℝ} (hf : Continuous f)
 (d : ∀ x ∈ Set.Icc a b, HasDerivAt P (p x) x) (l : ∀ x ∈ Set.Ioo a b, p x ≤ f x) : P b - P a ≤ ∫ x in a..b, f x :=
 intervalIntegral.sub_le_integral_of_hasDeriv_right_of_le h (fun x hx => (d x hx).continuousAt.continuousWithinAt)
  (fun x hx => (d x (Set.Ioo_subset_Icc_self hx)).hasDerivWithinAt) hf.integrableOn_Icc l
macro "isplit" "at" h:ident : tactic => `(tactic| simp (disch := exact Continuous.intervalIntegrable (by fun_prop) _ _) only [intervalIntegral.integral_add, intervalIntegral.integral_sub, intervalIntegral.integral_const_mul] at $h:ident)
section
variable {a b y : ℝ} {R D : ℝ → ℝ} (ha : 0 ≤ a) (h : a < b) (cR : Continuous R) (cD : Continuous D)
 (d : ∀ x, HasDerivAt R (D x) x) (hy : ∫ r in a..b, r*R r = (b^2-a^2)/2*y)
include ha h cR cD d hy
lemma kin : (a*b*(R b-R a)^2+3*(a*R a-(a+b)*y+b*R b)^2)/(b-a) ≤ ∫ r in a..b, r^2*D r^2 := by
 have hb : 0 < b := by linarith
 have hh : 0 < b-a := by linarith
 rcases ha.eq_or_lt with rfl | ha
 --> ha : 0 ≤ 0;  h : 0 < b;  hy : ∫ (r : ℝ) in 0..b, r * R r = (b ^ 2 - 0 ^ 2) / 2 * y;  hh : 0 < b - 0
 --> ⊢ (0 * b * (R b - R 0) ^ 2 + 3 * (0 * R 0 - (0 + b) * y + b * R b) ^ 2) / (b - 0) ≤ ∫ (r : ℝ) in 0..b, r ^ 2 * D r ^ 2
 · let B := 3*(R b-y)/b
   have k := ftc_le h.le (f := fun r => r^2*D r^2+(4*B)*(r*R r)) (by fun_prop)
     (fun x _ => (((hasDerivAt_pow 2 x).fun_mul (d x)).const_mul (2*B)).fun_sub ((hasDerivAt_pow 3 x).const_mul (B^2/3)))
     (fun x _ => by norm_num; /-> x : ℝ;  x✝ : x ∈ Set.Ioo 0 b  ⊢ 2 * B * (2 * x * R x + x ^ 2 * D x) ≤ x ^ 2 * D x ^ 2 + 4 * B * (x * R x) + B ^ 2 / 3 * (3 * x ^ 2) -/ nlinarith [sq_nonneg (x*(D x-B))])
   --> k : 2 * B * (b ^ 2 * R b) - B ^ 2 / 3 * b ^ 3 - (2 * B * (0 ^ 2 * R 0) - B ^ 2 / 3 * 0 ^ 3) ≤ ∫ (x : ℝ) in 0..b, x ^ 2 * D x ^ 2 + 4 * B * (x * R x)
   isplit at k
   --> k : … ≤ (∫ (x : ℝ) in 0..b, x ^ 2 * D x ^ 2) + 4 * B * ∫ (x : ℝ) in 0..b, x * R x
   rw [hy, ← sub_le_iff_le_add] at k
   --> k : … - 4 * B * ((b ^ 2 - 0 ^ 2) / 2 * y) ≤ ∫ (x : ℝ) in 0..b, x ^ 2 * D x ^ 2
   refine le_trans (le_of_eq ?_) k
   --> ⊢ … = 2 * B * (b ^ 2 * R b) - B ^ 2 / 3 * b ^ 3 - (2 * B * (0 ^ 2 * R 0) - B ^ 2 / 3 * 0 ^ 3) - 4 * B * ((b ^ 2 - 0 ^ 2) / 2 * y)
   simp only [B, sub_zero]; field_simp; /-> ⊢ b * … * 2 = 3 * (R b - y) * (2 * (b ^ 3 * (R b * 2 - (R b - y)) - 0 ^ 2 * (b * R 0 * 2 - 0 * (R b - y))) - b * y * 4 * (b ^ 2 - 0 ^ 2)) -/ ring
 --> ha : 0 < a
 · let B := 3*(a*R a-(a+b)*y+b*R b)/(b-a)^2
   let A := a*b*((R b-R a)/(b-a)-B)
   have k := ftc_le h.le (f := fun r => r^2*D r^2+(4*B)*(r*R r)) (by fun_prop)
     (fun x hx => (((((hasDerivAt_pow 2 x).fun_mul (d x)).const_mul (2*B)).fun_sub ((hasDerivAt_pow 3 x).const_mul (B^2/3))).fun_add
       (((d x).fun_sub ((hasDerivAt_id' x).const_mul B)).const_mul (2*A))).fun_add ((hasDerivAt_inv (ha.trans_le hx.1).ne').const_mul (A^2)))
     (fun x hx => by
       --> x : ℝ;  hx : x ∈ Set.Ioo a b
       --> ⊢ 2 * B * (↑2 * x ^ (2 - 1) * R x + x ^ 2 * D x) - B ^ 2 / 3 * (↑3 * x ^ (3 - 1)) + 2 * A * (D x - B * 1) + A ^ 2 * -(x ^ 2)⁻¹ ≤ x ^ 2 * D x ^ 2 + 4 * B * (x * R x)
       have := ha.trans hx.1
       --> this : 0 < x
       rw [← sub_nonneg]
       --> ⊢ 0 ≤ x ^ 2 * D x ^ 2 + 4 * B * (x * R x) - (… + A ^ 2 * -(x ^ 2)⁻¹)
       refine (sq_nonneg (x*(D x-B)-A/x)).trans_eq ?_
       --> ⊢ (x * (D x - B) - A / x) ^ 2 = …
       clear_value A B
       norm_num; field_simp; /-> ⊢ (x ^ 2 * (D x - B) - A) ^ 2 = x ^ 3 * (x * D x ^ 2 + B * 4 * R x) - (x ^ 2 * (x * B * (2 * (R x * 2 + x * D x) - x * B) + (D x - B) * A * 2) + -A ^ 2) -/ ring)
   --> k : 2 * B * (b ^ 2 * R b) - B ^ 2 / 3 * b ^ 3 + 2 * A * (R b - B * b) + A ^ 2 * b⁻¹ - (2 * B * (a ^ 2 * R a) - B ^ 2 / 3 * a ^ 3 + 2 * A * (R a - B * a) + A ^ 2 * a⁻¹) ≤ ∫ (x : ℝ) in a..b, x ^ 2 * D x ^ 2 + 4 * B * (x * R x)
   isplit at k
   --> k : … ≤ (∫ (x : ℝ) in a..b, x ^ 2 * D x ^ 2) + 4 * B * ∫ (x : ℝ) in a..b, x * R x
   rw [hy, ← sub_le_iff_le_add] at k
   --> k : … - 4 * B * ((b ^ 2 - a ^ 2) / 2 * y) ≤ ∫ (x : ℝ) in a..b, x ^ 2 * D x ^ 2
   refine le_trans (le_of_eq ?_) k
   --> ⊢ … = 2 * B * (b ^ 2 * R b) - B ^ 2 / 3 * b ^ 3 + 2 * A * (R b - B * b) + A ^ 2 * b⁻¹ - (2 * B * (a ^ 2 * R a) - B ^ 2 / 3 * a ^ 3 + 2 * A * (R a - B * a) + A ^ 2 * a⁻¹) - 4 * B * ((b ^ 2 - a ^ 2) / 2 * y)
   simp only [A,B]; field_simp; ring
lemma var (p : ℝ) : p*(b^2-a^2)/2*y^2 + 4*(b-a)^2/b*min 0 p*(∫ r in a..b, r^2*D r^2) ≤ p*∫ r in a..b, r*R r^2 := by
 have hb : 0 < b := by linarith
 have e (c : ℝ) : ∫ r in a..b, r*(R r-c)^2 = (∫ r in a..b, r*R r^2) + (b^2-a^2)/2*((y-c)^2-y^2) := by
  have k : ∫ r in a..b, r*(R r-c)^2 = ∫ r in a..b, r*R r^2-(2*c)*(r*R r)+c^2*r^1 := by congr 1; ext r; /-> r : ℝ  ⊢ r * (R r - c) ^ 2 = r * R r ^ 2 - 2 * c * (r * R r) + c ^ 2 * r ^ 1 -/ ring
  isplit at k
  --> k : … = ((∫ (x : ℝ) in a..b, x * R x ^ 2) - 2 * c * ∫ (x : ℝ) in a..b, x * R x) + c ^ 2 * ∫ (x : ℝ) in a..b, x ^ 1
  rw [k,hy]; rw [integral_pow]; /-> ⊢ (∫ (x : ℝ) in a..b, x * R x ^ 2) - 2 * c * ((b ^ 2 - a ^ 2) / 2 * y) + c ^ 2 * ((b ^ (1 + 1) - a ^ (1 + 1)) / (↑1 + 1)) = … -/ ring
 rcases le_total 0 p with hp | hp
 --> hp : 0 ≤ p
 · have k : 0 ≤ ∫ r in a..b, r*(R r-y)^2 := intervalIntegral.integral_nonneg h.le fun r hr => mul_nonneg (ha.trans hr.1) (sq_nonneg _)
   rw [e] at k; rw [min_eq_left hp]; /-> k : 0 ≤ (∫ (r : ℝ) in a..b, r * R r ^ 2) + (b ^ 2 - a ^ 2) / 2 * ((y - y) ^ 2 - y ^ 2)  ⊢ p * (b ^ 2 - a ^ 2) / 2 * y ^ 2 + 4 * (b - a) ^ 2 / b * 0 * ∫ (r : ℝ) in a..b, r ^ 2 * D r ^ 2 ≤ p * ∫ (r : ℝ) in a..b, r * R r ^ 2 -/ nlinarith [mul_nonneg hp k]
 --> hp : p ≤ 0
 · have k := ftc_le h.le (f := fun r => (4*(b-a)^2/b)*(r^2*D r^2)-r*(R r-R b)^2) (by fun_prop)
     (fun x _ => ((hasDerivAt_pow 2 x).const_sub (a^2)).fun_mul (((d x).sub_const (R b)).fun_pow 2))
     (fun x hx => by
       --> x : ℝ;  hx : x ∈ Set.Ioo a b
       --> ⊢ -(↑2 * x ^ (2 - 1)) * (R x - R b) ^ 2 + (a ^ 2 - x ^ 2) * (↑2 * (R x - R b) ^ (2 - 1) * D x) ≤ 4 * (b - a) ^ 2 / b * (x ^ 2 * D x ^ 2) - x * (R x - R b) ^ 2
       obtain ⟨h1,h2⟩ := hx
       --> h1 : a < x;  h2 : x < b
       have x0 : 0 < x := by linarith
       have x1 : 0 ≤ x-a := by linarith
       have q : (x-a)/x ≤ (b-a)/b := by rw [div_le_div_iff₀ x0 hb]; /-> ⊢ (x - a) * b ≤ (b - a) * x -/ nlinarith
       have b1 : 0 ≤ b-a := by linarith
       have q2 : (x-a)/x*(x-a)*(x+a)^2*D x^2 ≤ (b-a)/b*(b-a)*(x+x)^2*D x^2 := by gcongr ?_ * (?_ - _) * (_ + ?_)^2 * _
       have q3 : 0 ≤ (x-a)/x*(x-a)*(x+a)^2*D x^2 + x*(R x-R b)^2+2*(x^2-a^2)*D x*(R x-R b) := by
         refine (div_nonneg (sq_nonneg ((x^2-a^2)*D x+x*(R x-R b))) x0.le).trans_eq ?_
         --> ⊢ ((x ^ 2 - a ^ 2) * D x + x * (R x - R b)) ^ 2 / x = …
         field_simp; /-> ⊢ … = D x ^ 2 * (x - a) ^ 2 * (x + a) ^ 2 + x ^ 2 * (R x - R b) ^ 2 + x * (x ^ 2 - a ^ 2) * D x * (R x - R b) * 2 -/ ring
       norm_num; /-> ⊢ (a ^ 2 - x ^ 2) * (2 * (R x - R b) * D x) ≤ 2 * x * (R x - R b) ^ 2 + (… - x * (R x - R b) ^ 2) -/ linear_combination q2+q3)
   --> k : (a ^ 2 - b ^ 2) * (R b - R b) ^ 2 - (a ^ 2 - a ^ 2) * (R a - R b) ^ 2 ≤ ∫ (x : ℝ) in a..b, 4 * (b - a) ^ 2 / b * (x ^ 2 * D x ^ 2) - x * (R x - R b) ^ 2
   isplit at k
   --> k : … ≤ (4 * (b - a) ^ 2 / b * ∫ (x : ℝ) in a..b, x ^ 2 * D x ^ 2) - ∫ (x : ℝ) in a..b, x * (R x - R b) ^ 2
   rw [e] at k; rw [min_eq_right hp]
   --> k : … ≤ … - ((∫ (r : ℝ) in a..b, r * R r ^ 2) + (b ^ 2 - a ^ 2) / 2 * ((y - R b) ^ 2 - y ^ 2))
   --> ⊢ p * (b ^ 2 - a ^ 2) / 2 * y ^ 2 + 4 * (b - a) ^ 2 / b * p * ∫ (r : ℝ) in a..b, r ^ 2 * D r ^ 2 ≤ p * ∫ (r : ℝ) in a..b, r * R r ^ 2
   have q : 0 ≤ (b^2-a^2)*(y-R b)^2 := mul_nonneg (by nlinarith) (sq_nonneg _)
   linear_combination mul_le_mul_of_nonpos_left k hp + (1/2)*mul_le_mul_of_nonpos_left q hp
lemma cell {t p : ℝ} {l : ℕ} (hl : l < 2) (ht : 0 ≤ t) (hc : 0 ≤ cb a b t (p+l*t/b)) (z : ℕ → ℝ) (z0 : z 0 = R a ∨ a=0) (z1 : z 1 = y) (z2 : z 2 = R b) :
 quad 3 (ck a b t (p+l*t/b)) z ≤ ∫ r in a..b, t*((r^2*D r^2+l*(l+1)*R r^2)/2)+p*r*R r^2 := by
 have hb : 0 < b := by linarith
 have k : (∫ r in a..b, (t/2)*(r^2*D r^2)+(p+l*t/b)*(r*R r^2)) ≤ ∫ r in a..b, t*((r^2*D r^2+l*(l+1)*R r^2)/2)+p*r*R r^2 := by
  refine intervalIntegral.integral_mono_on h.le (Continuous.intervalIntegrable (by fun_prop) _ _) (Continuous.intervalIntegrable (by fun_prop) _ _) fun r hr => ?_
  --> r : ℝ;  hr : r ∈ Set.Icc a b
  --> ⊢ t / 2 * (r ^ 2 * D r ^ 2) + (p + ↑l * t / b) * (r * R r ^ 2) ≤ t * ((r ^ 2 * D r ^ 2 + ↑l * (↑l + 1) * R r ^ 2) / 2) + p * r * R r ^ 2
  have := mul_le_mul_of_nonneg_left ((div_le_one hb).2 hr.2) (mul_nonneg ht (sq_nonneg (R r)))
  --> this : t * R r ^ 2 * (r / b) ≤ t * R r ^ 2 * 1
  interval_cases l <;> push_cast
  --> hl : 0 < 2;  hc : 0 ≤ cb a b t (p + ↑0 * t / b)
  --> ⊢ t / 2 * (r ^ 2 * D r ^ 2) + (p + 0 * t / b) * (r * R r ^ 2) ≤ t * ((r ^ 2 * D r ^ 2 + 0 * (0 + 1) * R r ^ 2) / 2) + p * r * R r ^ 2
  · apply le_of_eq; /-> ⊢ t / 2 * (r ^ 2 * D r ^ 2) + (p + 0 * t / b) * (r * R r ^ 2) = t * ((r ^ 2 * D r ^ 2 + 0 * (0 + 1) * R r ^ 2) / 2) + p * r * R r ^ 2 -/ ring
  --> hl : 1 < 2;  hc : 0 ≤ cb a b t (p + ↑1 * t / b)
  --> ⊢ t / 2 * (r ^ 2 * D r ^ 2) + (p + 1 * t / b) * (r * R r ^ 2) ≤ t * ((r ^ 2 * D r ^ 2 + 1 * (1 + 1) * R r ^ 2) / 2) + p * r * R r ^ 2
  · linear_combination this
 generalize (∫ r in a..b, t*((r^2*D r^2+l*(l+1)*R r^2)/2)+p*r*R r^2) = Q at *
 --> Q : ℝ;  k : ∫ (r : ℝ) in a..b, t / 2 * (r ^ 2 * D r ^ 2) + (p + ↑l * t / b) * (r * R r ^ 2) ≤ Q
 --> ⊢ quad 3 (ck a b t (p + ↑l * t / b)) z ≤ Q
 isplit at k
 --> k : (t / 2 * ∫ (x : ℝ) in a..b, x ^ 2 * D x ^ 2) + (p + ↑l * t / b) * ∫ (x : ℝ) in a..b, x * R x ^ 2 ≤ Q
 generalize p+l*t/b = P at *
 --> P : ℝ;  hc : 0 ≤ cb a b t P
 --> k : (t / 2 * ∫ (x : ℝ) in a..b, x ^ 2 * D x ^ 2) + P * ∫ (x : ℝ) in a..b, x * R x ^ 2 ≤ Q
 --> ⊢ quad 3 (ck a b t P) z ≤ Q
 have k1 := mul_le_mul_of_nonneg_left (kin ha h cR cD d hy) hc
 --> k1 : cb a b t P * ((a * b * (R b - R a) ^ 2 + 3 * (a * R a - (a + b) * y + b * R b) ^ 2) / (b - a)) ≤ cb a b t P * ∫ (r : ℝ) in a..b, r ^ 2 * D r ^ 2
 have k2 := var ha h cR cD d hy P
 --> k2 : P * (b ^ 2 - a ^ 2) / 2 * y ^ 2 + 4 * (b - a) ^ 2 / b * min 0 P * ∫ (r : ℝ) in a..b, r ^ 2 * D r ^ 2 ≤ P * ∫ (r : ℝ) in a..b, r * R r ^ 2
 have e : quad 3 (ck a b t P) z = cb a b t P*((a*b*(R b-R a)^2+3*(a*R a-(a+b)*y+b*R b)^2)/(b-a))+P*(b^2-a^2)/2*y^2 := by
  rcases z0 with z0|z0 <;> simp [quad, sum_range_succ, ck,l1,l2,z0,z1,z2] <;> ring
 rw [e]
 --> ⊢ cb a b t P * ((a * b * (R b - R a) ^ 2 + 3 * (a * R a - (a + b) * y + b * R b) ^ 2) / (b - a)) + P * (b ^ 2 - a ^ 2) / 2 * y ^ 2 ≤ Q
 simp only [cb] at k1 ⊢
 --> k1 : (t / 2 + 4 * (b - a) ^ 2 / b * min 0 P) * … ≤ (t / 2 + 4 * (b - a) ^ 2 / b * min 0 P) * ∫ (r : ℝ) in a..b, r ^ 2 * D r ^ 2
 --> ⊢ (t / 2 + 4 * (b - a) ^ 2 / b * min 0 P) * … + P * (b ^ 2 - a ^ 2) / 2 * y ^ 2 ≤ Q
 linear_combination k+k1+k2
end
def av (R : ℝ → ℝ) (u : ℕ) : ℝ := if u%2=0 then (if u=0 then 0 else R (rr (u/2))) else (∫ r in rr (u/2)..rr (u/2+1), r*R r)/((rr (u/2+1)^2-rr (u/2)^2)/2)
lemma av_odd (R : ℝ → ℝ) (i : ℕ) : ∫ r in rr i..rr (i+1), r*R r = (rr (i+1)^2-rr i^2)/2*av R (2*i+1) := by
 rw [av, if_neg (by omega), show (2*i+1)/2=i by omega, mul_div_cancel₀]
 --> ⊢ (rr (i + 1) ^ 2 - rr i ^ 2) / 2 ≠ 0
 apply ne_of_gt; /-> ⊢ 0 < (rr (i + 1) ^ 2 - rr i ^ 2) / 2 -/ nlinarith [rr0 i, rr1 i]
def mom (f : ℕ → ℝ) (R : ℝ → ℝ) := ∑ i ∈ range 1100, f i*∫ r in rr i..rr (i+1), r*R r
lemma win {s N : ℕ} (h : s+3 ≤ N) (f : ℕ → ℝ) : (∑ u ∈ range N, if s ≤ u ∧ u < s+3 then f u else 0) = ∑ k ∈ range 3, f (s+k) := by
 rw [← sum_filter, show (range N).filter (fun u => s ≤ u ∧ u < s+3) = Ico s (s+3) by ext; simp; omega, sum_Ico_eq_sum_range]; /-> ⊢ ∑ k ∈ range (s + 3 - s), f (s + k) = ∑ k ∈ range 3, f (s + k) -/ simp
lemma qwin {s N : ℕ} (h : s+3 ≤ N) (K : ℕ → ℕ → ℝ) (z : ℕ → ℝ) :
 quad N (fun u v => if s ≤ u ∧ u < s+3 then if s ≤ v ∧ v < s+3 then K (u-s) (v-s) else 0 else 0) z = quad 3 K fun k => z (s+k) := by
 simp only [quad, mul_ite, ite_mul, mul_zero, zero_mul, sum_ite_irrel, sum_const_zero, win h, Nat.add_sub_cancel_left]
lemma momv (f : ℕ → ℝ) (R : ℝ → ℝ) : ∑ u ∈ range 2201, (∑ i ∈ range 1100, if u=2*i+1 then f i*((rr (i+1)^2-rr i^2)/2) else 0)*av R u = mom f R := by
 simp only [sum_mul]; rw [sum_comm]
 --> ⊢ ∑ y ∈ range 1100, ∑ x ∈ range 2201, (if x = 2 * y + 1 then f y * ((rr (y + 1) ^ 2 - rr y ^ 2) / 2) else 0) * av R x = mom f R
 refine sum_congr rfl fun i hi => ?_
 --> i : ℕ;  hi : i ∈ range 1100
 --> ⊢ ∑ x ∈ range 2201, (if x = 2 * i + 1 then f i * ((rr (i + 1) ^ 2 - rr i ^ 2) / 2) else 0) * av R x = f i * ∫ (r : ℝ) in rr i..rr (i + 1), r * R r
 simp only [ite_mul, zero_mul, sum_ite_eq', mem_range] at *
 --> hi : i < 1100  ⊢ (if 2 * i + 1 < 2201 then … * av R (2 * i + 1) else 0) = …
 rw [if_pos (by omega), av_odd]; /-> ⊢ … = f i * ((rr (i + 1) ^ 2 - rr i ^ 2) / 2 * av R (2 * i + 1)) -/ ring
lemma qout (n : ℕ) (f z : ℕ → ℝ) : quad n (fun u v => f u*f v) z = (∑ u ∈ range n, f u*z u)^2 := by
 rw [sq,sum_mul_sum]; exact sum_congr rfl fun _ _ => sum_congr rfl fun _ _ => by ring
lemma rad1 (F : Rad.Facts) {a l : ℕ} (ha : a<5) (hl : l<2) {R : ℝ → ℝ} (hR : Test R) :
 0 ≤ radialEnergy (st (th a)) (fun r => st (pp a) r/r) l R + (1-l)*(mom (ff a) R^2+gs a*mom (gg a) R^2) := by
 obtain ⟨f1,-,f2,f3,-⟩ := F
 --> f1 : ∀ a < 5, ∀ i < 1100, 0 ≤ th a i
 --> f2 : ∀ a < 5, ∀ l < 2, ∀ i < 1100, 0 ≤ cb (rr i) (rr (i + 1)) (th a i) (pl a l i)
 --> f3 : ∀ a < 5, ∀ l < 2, psd 2201 fun u v => (e0 u * e0 v + if u + 2 < v ∨ v + 2 < u then 0 else km a l u v) + (1 - ↑l) * (fv a u * fv a v + gs a * (gv a u * gv a v))
 have cR := hR.1.continuous
 --> cR : Continuous R
 have cD := hR.1.continuous_deriv (by simp)
 --> cD : Continuous (deriv R)
 have e (u v) : (if u+2<v ∨ v+2<u then 0 else km a l u v) = km a l u v := by
  split_ifs with h
  --> h : u + 2 < v ∨ v + 2 < u  ⊢ 0 = km a l u v
  · symm; refine sum_eq_zero fun i _ => ?_; /-> i : ℕ;  x✝ : i ∈ range 1100  ⊢ (if 2 * i ≤ u ∧ u < 2 * i + 3 then if 2 * i ≤ v ∧ v < 2 * i + 3 then ck (rr i) (rr (i + 1)) (th a i) (pl a l i) (u - 2 * i) (v - 2 * i) else 0 else 0) = 0 -/ split_ifs <;> first | omega | rfl
  --> h : ¬(u + 2 < v ∨ v + 2 < u)  ⊢ km a l u v = km a l u v
  · rfl
 have k : 0 ≤ quad 2201 _ (av R) := f3 a ha l hl (av R)
 --> k : 0 ≤ quad 2201 (fun u v => (e0 u * e0 v + if u + 2 < v ∨ v + 2 < u then 0 else km a l u v) + (1 - ↑l) * (fv a u * fv a v + gs a * (gv a u * gv a v))) (av R)
 simp only [e] at k
 --> k : 0 ≤ quad 2201 (fun u v => e0 u * e0 v + km a l u v + …) (av R)
 have z : ∑ u ∈ range 2201, e0 u*av R u=0 := sum_eq_zero fun u _ => by by_cases h : u=0 <;> simp [e0,av,h]
 rw [quad_add, quad_add, quad_mul, quad_add, quad_mul, qout, qout, qout,z,zero_pow two_ne_zero,zero_add] at k
 --> k : 0 ≤ quad 2201 (km a l) (av R) + (1 - ↑l) * ((∑ u ∈ range 2201, fv a u * av R u) ^ 2 + gs a * (∑ u ∈ range 2201, gv a u * av R u) ^ 2)
 simp only [fv,gv,momv] at k
 --> k : 0 ≤ quad 2201 (km a l) (av R) + (1 - ↑l) * (mom (ff a) R ^ 2 + gs a * mom (gg a) R ^ 2)
 refine k.trans (add_le_add ?_ le_rfl)
 --> ⊢ quad 2201 (km a l) (av R) ≤ radialEnergy (st (th a)) (fun r => st (pp a) r / r) l R
 unfold km radialEnergy
 --> ⊢ quad 2201 (fun u v => ∑ i ∈ range 1100, if 2 * i ≤ u ∧ u < 2 * i + 3 then if 2 * i ≤ v ∧ v < 2 * i + 3 then ck (rr i) (rr (i + 1)) (th a i) (pl a l i) (u - 2 * i) (v - 2 * i) else 0 else 0) (av R) ≤ ∫ (r : ℝ) in Set.Ioi 0, st (th a) r * ((r ^ 2 * deriv R r ^ 2 + ↑l * (↑l + 1) * R r ^ 2) / 2) + r ^ 2 * (fun r => st (pp a) r / r) r * R r ^ 2
 rw [quad_sum, cells (f := fun i r => th a i*((r^2*deriv R r^2+l*(l+1)*R r^2)/2)+pp a i*r*R r^2) (by intro i; /-> i : ℕ  ⊢ Continuous fun r => th a i * ((r ^ 2 * deriv R r ^ 2 + ↑l * (↑l + 1) * R r ^ 2) / 2) + pp a i * r * R r ^ 2 -/ fun_prop)
   (by intro i r h0 h; simp only [h]; field_simp) (by intro r h; /-> r : ℝ;  h : ∀ (g : ℕ → ℝ), st g r = 0  ⊢ st (th a) r * ((r ^ 2 * deriv R r ^ 2 + ↑l * (↑l + 1) * R r ^ 2) / 2) + r ^ 2 * (fun r => st (pp a) r / r) r * R r ^ 2 = 0 -/ simp [h])]
 --> ⊢ ∑ a_1 ∈ range 1100, quad 2201 (fun u v => if 2 * a_1 ≤ u ∧ u < 2 * a_1 + 3 then if 2 * a_1 ≤ v ∧ v < 2 * a_1 + 3 then ck (rr a_1) (rr (a_1 + 1)) (th a a_1) (pl a l a_1) (u - 2 * a_1) (v - 2 * a_1) else 0 else 0) (av R) ≤ ∑ i ∈ range 1100, ∫ (r : ℝ) in rr i..rr (i + 1), th a i * … + pp a i * r * R r ^ 2
 refine sum_le_sum fun i hi => ?_
 --> i : ℕ;  hi : i ∈ range 1100
 --> ⊢ quad 2201 (fun u v => if 2 * i ≤ u ∧ u < 2 * i + 3 then if 2 * i ≤ v ∧ v < 2 * i + 3 then ck (rr i) (rr (i + 1)) (th a i) (pl a l i) (u - 2 * i) (v - 2 * i) else 0 else 0) (av R) ≤ …
 rw [mem_range] at hi
 --> hi : i < 1100
 rw [qwin (by omega)]
 --> ⊢ (quad 3 (ck (rr i) (rr (i + 1)) (th a i) (pl a l i)) fun k => av R (2 * i + k)) ≤ …
 exact cell (rr0 i) (rr1 i) cR cD (fun x => (hR.1.differentiable (by simp) x).hasDerivAt) (av_odd R i) hl (f1 a ha i hi) (f2 a ha l hl i hi) _ (by by_cases h : i=0 <;> simp [av,h,rr]) rfl (by simp [av])
lemma Y0 : ∃ y : ℝ, (∀ x, solidHarmonic 0 0 x = y) := ⟨solidHarmonic 0 0 0, fun x => by
 --> ⊢ solidHarmonic 0 0 x = solidHarmonic 0 0 0
 have := @solidHarmonic_smul
 --> this : ∀ {l : ℕ} {m : ℤ}, m ∈ Icc (-↑l) ↑l → ∀ (t : ℝ) (x : Space), solidHarmonic l m (t • x) = t ^ l * solidHarmonic l m x
 have h : solidHarmonic 0 0 ((0:ℝ) • x) = solidHarmonic 0 0 x := by rw [solidHarmonic_smul (by simp)]; /-> ⊢ 0 ^ 0 * solidHarmonic 0 0 x = solidHarmonic 0 0 x -/ simp
 rw [← h, zero_smul]⟩
lemma Y1 (x) : solidHarmonic 0 0 x = (√(4*Real.pi))⁻¹ := by
 simp [solidHarmonic,legendreFactor]
lemma orb_mom {f : ℕ → ℝ} (h : f 0=0) (c : Space) {u : Space → ℝ} (hu : Test u) : ∫ x, orb f c x*u x = mom f (partialWave c 0 0 u) := by
 have e (x) : orb f c x = timesHarmonic (fun r => st f r/r) 0 0 (x-c) := by simp only [timesHarmonic,Y1,orb]
 have := orb_rapid h c
 --> this : Rapid (orb f c)
 have i : Integrable fun x => orb f c x*u x := by fun_prop
 simp only [e] at i ⊢
 --> i : Integrable (fun x => timesHarmonic (fun r => st f r / r) 0 0 (x - c) * u x) volume
 --> ⊢ ∫ (x : Space), timesHarmonic (fun r => st f r / r) 0 0 (x - c) * u x = mom f (partialWave c 0 0 u)
 have := (test_partialWave hu c 0 0).1.continuous
 --> this : Continuous (partialWave c 0 0 u)
 rw [integral_timesHarmonic_mul c i, cells (f := fun i r => f i*(r*partialWave c 0 0 u r)) (by intro i; /-> i : ℕ  ⊢ Continuous fun r => f i * (r * partialWave c 0 0 u r) -/ fun_prop)
   (by intro i r h0 h; simp only [h]; field_simp) (by intro r h; /-> r : ℝ;  h : ∀ (g : ℕ → ℝ), st g r = 0  ⊢ r ^ 2 * (st f r / r * partialWave c 0 0 u r) = 0 -/ simp [h])]
 --> ⊢ ∑ i ∈ range 1100, ∫ (r : ℝ) in rr i..rr (i + 1), f i * (r * partialWave c 0 0 u r) = mom f (partialWave c 0 0 u)
 simp only [mom,intervalIntegral.integral_const_mul]
lemma rad3 (F : Rad.Facts) {a : ℕ} (ha : a<5) (c : Space) {u : Space → ℝ} (hu : Test u) :
 0 ≤ (∫ x, st (th a) ‖x-c‖*(gradSq u x/2)+st (pp a) ‖x-c‖/‖x-c‖*u x^2) + ((∫ x, orb (ff a) c x*u x)^2+gs a*(∫ x, orb (gg a) c x*u x)^2) := by
 have k := sum_radialEnergy_le (w := st (th a)) (v := fun r => st (pp a) r/r) c 1 hu (fun r _ => by unfold st; split_ifs with h; exacts [F.1 a ha _ h, le_rfl]) (st_loc _)
   (by
    --> ⊢ LocallyIntegrable (fun r => r ^ 2 * (st (pp a) r / r)) volume
    have : (fun r : ℝ => r^2*(st (pp a) r/r)) = fun r => r*st (pp a) r := by ext r; by_cases h : r=0; simp [h]; /-> r : ℝ;  h : ¬r = 0  ⊢ r ^ 2 * (st (pp a) r / r) = r * st (pp a) r -/ field_simp
    rw [this, ← locallyIntegrableOn_univ]
    --> ⊢ LocallyIntegrableOn (fun r => r * st (pp a) r) Set.univ volume
    exact ((st_loc _).locallyIntegrableOn _).continuousOn_mul continuousOn_id isOpen_univ.isLocallyClosed)
   (by fun_prop) (by fun_prop) (fun R hR => by simpa using rad1 F ha (l := 1) (by omega) hR)
 --> k : ∑ l ∈ range 1, ∑ m ∈ Icc (-↑l) ↑l, radialEnergy (st (th a)) (fun r => st (pp a) r / r) l (partialWave c l m u) ≤ ∫ (x : Space), st (th a) ‖x - c‖ * (gradSq u x / 2) + st (pp a) ‖x - c‖ / ‖x - c‖ * u x ^ 2
 have k2 := rad1 F ha (l := 0) (by omega) (test_partialWave hu c 0 0)
 --> k2 : 0 ≤ radialEnergy (st (th a)) (fun r => st (pp a) r / r) 0 (partialWave c 0 0 u) + (1 - ↑0) * (mom (ff a) (partialWave c 0 0 u) ^ 2 + gs a * mom (gg a) (partialWave c 0 0 u) ^ 2)
 rw [orb_mom (F.2.1 a ha).1 c hu,orb_mom (F.2.1 a ha).2 c hu]
 --> ⊢ 0 ≤ … + (mom (ff a) (partialWave c 0 0 u) ^ 2 + gs a * mom (gg a) (partialWave c 0 0 u) ^ 2)
 simp at k k2; /-> k : radialEnergy (st (th a)) (fun r => st (pp a) r / r) 0 (partialWave c 0 0 u) ≤ …;  k2 : 0 ≤ radialEnergy (st (th a)) (fun r => st (pp a) r / r) 0 (partialWave c 0 0 u) + (mom (ff a) (partialWave c 0 0 u) ^ 2 + gs a * mom (gg a) (partialWave c 0 0 u) ^ 2) -/ linarith
end W
end
end

-- Module Low
def Low.Facts : Prop :=
  (∀ «a» : ℕ, «a» < (5 : ℕ) → ((Numerics.«pm» «a» «a») ≤ (-(Numerics.«DD» «a» «a» (0 : ℝ))))) ∧
  (∀ «a» : ℕ, «a» < (5 : ℕ) → (∀ «b» : ℕ, «b» < (5 : ℕ) → ((«a» = «b») ∨ ((((1 : ℝ) < (Numerics.«d0» «a» «b»)) ∧ ((Numerics.«d0» «a» «b») < (9 : ℝ))) ∧ (∀ «i» : ℕ, «i» < (5000 : ℕ) → (((Numerics.«rr» («i» + (1 : ℕ))) < ((Numerics.«d0» «a» «b») - (0.30001 : ℝ))) ∨ ((((Numerics.«d0» «a» «b») + (0.30001 : ℝ)) < (Numerics.«rr» «i»)) ∨ ((Numerics.«pm» «a» «b») ≤ ((((Numerics.«ZZ» «a») * (Numerics.«ZZ» «b»)) / (Numerics.«rr» («i» + (1 : ℕ)))) - (Numerics.«DD» «a» «b» (Numerics.«rr» «i»))))))))))) ∧
  (∀ «a» : ℕ, «a» < (3 : ℕ) → (∀ «b» : ℕ, «b» < (3 : ℕ) → ((«a» = «b») ∨ ((4 : ℝ) < (Numerics.«d0» «a» «b»))))) ∧
  (∀ «a» : ℕ, «a» < (5 : ℕ) → (∀ «i» : ℕ, «i» < (1100 : ℕ) → ((«a» < (3 : ℕ)) ∨ ((Numerics.«gg» «a» «i») = (0 : ℝ))))) ∧
  True
section
noncomputable section
namespace W
open QM Numerics Finset
variable {R : Fin 5 → Space}
def v1 (R : Fin 5 → Space) (x : Space) := ∑ a : Fin 5, (UU a ‖x-R a‖-ZZ a/‖x-R a‖)
lemma Uw {E : Type} [NormedAddCommGroup E] [NormedSpace ℝ E] [MeasureSpace E] [BorelSpace E] (a) {f : E → ℝ} (hf : Continuous f) : Slow fun x => UU a (f x) := by
 simp only [UU,sof_eq]; /-> ⊢ Slow fun x => ∑ x_1 ∈ range 6, qq a x_1 * softCoulomb (1 / √(ww + vv x_1)) (f x) -/ exact Slow.sum _ fun j _ => (Slow.const _).mul (soft_slow (by positivity) hf)
lemma v1w : Weight (v1 R) := Weight.sum _ fun a _ => (Uw a (by fun_prop)).weight.sub (by fun_prop)
lemma one (G : Rad.Facts) (F : Grid.Facts) (hR : ∀ a, ‖R a-sites a‖ ≤ 0.15) {u : Space → ℝ} (hu : Test u) :
 rho*∫ x, u x^2 ≤ form₁ (v1 R) u u+∑ a : Fin 5, ((∫ x, orb (ff a) (R a) x*u x)^2+gs a*(∫ x, orb (gg a) (R a) x*u x)^2) := by
 have p (a : Fin 5) : Weight fun x => st (pp a) ‖x-R a‖/‖x-R a‖ := by
  have : Weight fun x : Space => 1/‖x-R a‖ := by fun_prop
  convert this.mul_slow (st_slow (pp a) (R a)) using 2; /-> x✝ : Space  ⊢ st (pp ↑a) ‖x✝ - R a‖ / ‖x✝ - R a‖ = 1 / ‖x✝ - R a‖ * st (pp ↑a) ‖x✝ - R a‖ -/ ring
 have w1 : Weight (wt R) := ((Weight.const 1).sub (Weight.sum _ fun a _ => (st_slow _ _).weight)).div_const 2
 have w2 : Weight fun x => rho-∑ a : Fin 5, EE a ‖x-R a‖ := (Weight.const _).sub (Weight.sum _ fun a _ => ((Uw a (by fun_prop)).weight.sub (by fun_prop)).sub (p a))
 have u2 : Rapid fun x => u x^2 := by fun_prop
 have g2 : Rapid (gradSq u) := by unfold gradSq; /-> ⊢ Rapid fun x => ∑ k, pd (unit k) u x ^ 2 -/ fun_prop
 have I (a : Fin 5) : Integrable fun x => st (th a) ‖x-R a‖*(gradSq u x/2)+st (pp a) ‖x-R a‖/‖x-R a‖*u x^2 :=
  ((st_slow _ _).weight.mul_rapid (by fun_prop)).integrable.add ((p a).mul_rapid u2).integrable
 have i1 := (w1.mul_rapid g2).integrable
 --> i1 : Integrable (fun x => wt R x * gradSq u x) volume
 have i2 := (w2.mul_rapid u2).integrable
 --> i2 : Integrable (fun x => (rho - ∑ a, EE ↑a ‖x - R a‖) * u x ^ 2) volume
 have i3 := integrable_finsetSum univ fun a _ => I a
 --> i3 : Integrable (fun a => ∑ i, (st (th ↑i) ‖a - R i‖ * (gradSq u a / 2) + st (pp ↑i) ‖a - R i‖ / ‖a - R i‖ * u a ^ 2)) volume
 have i4 := u2.integrable.const_mul rho
 --> i4 : Integrable (fun x => rho * u x ^ 2) volume
 have e := integral_add' ((i1.sub i2).add i3) i4
 rw [integral_add' (i1.sub i2) i3,integral_sub' i1 i2,integral_finsetSum _ fun a _ => I a,integral_const_mul] at e
 have e2 := Eq.trans (a := form₁ (v1 R) u u) (by
  --> ⊢ form₁ (v1 R) u u = ∫ (a : Space), ((((fun x => wt R x * gradSq u x) - fun x => (rho - ∑ a, EE ↑a ‖x - R a‖) * u x ^ 2) + fun a => ∑ i, (st (th ↑i) ‖a - R i‖ * (gradSq u a / 2) + st (pp ↑i) ‖a - R i‖ / ‖a - R i‖ * u a ^ 2)) + fun x => rho * u x ^ 2) a
  unfold form₁; congr 1; ext x; simp only [Pi.add_apply,Pi.sub_apply,wt,EE,v1,gradSq,Fin.sum_univ_five,Fin.sum_univ_three]; ring) e
 --> e2 : form₁ (v1 R) u u = (((∫ (a : Space), wt R a * gradSq u a) - ∫ (a : Space), (rho - ∑ a_1, EE ↑a_1 ‖a - R a_1‖) * u a ^ 2) + ∑ i, ∫ (a : Space), st (th ↑i) ‖a - R i‖ * (gradSq u a / 2) + st (pp ↑i) ‖a - R i‖ / ‖a - R i‖ * u a ^ 2) + rho * ∫ (a : Space), u a ^ 2
 have k := sum_nonneg (s := univ) fun (a : Fin 5) _ => rad3 G a.2 (R a) hu
 --> k : 0 ≤ ∑ i, ((∫ (x : Space), st (th ↑i) ‖x - R i‖ * (gradSq u x / 2) + st (pp ↑i) ‖x - R i‖ / ‖x - R i‖ * u x ^ 2) + ((∫ (x : Space), orb (ff ↑i) (R i) x * u x) ^ 2 + gs ↑i * (∫ (x : Space), orb (gg ↑i) (R i) x * u x) ^ 2))
 rw [sum_add_distrib] at k
 --> k : 0 ≤ (∑ x, ∫ (x_1 : Space), st (th ↑x) ‖x_1 - R x‖ * (gradSq u x_1 / 2) + st (pp ↑x) ‖x_1 - R x‖ / ‖x_1 - R x‖ * u x_1 ^ 2) + ∑ x, ((∫ (x_1 : Space), orb (ff ↑x) (R x) x_1 * u x_1) ^ 2 + gs ↑x * (∫ (x_1 : Space), orb (gg ↑x) (R x) x_1 * u x_1) ^ 2)
 linarith [grid F hR hu w1 w2]
lemma dist_bd (hR : ∀ a, ‖R a-sites a‖ ≤ 0.15) {a b : Fin 5} (h : a≠b) : d0 a b-0.3 ≤ ‖R a-R b‖ ∧ ‖R a-R b‖ ≤ d0 a b+0.3 := by
 have e : d0 a b=‖sites a-sites b‖ := by simp [d0,nrm,sites_eq,Fin.val_inj,h]
 have k := dist_dist_dist_le (R a) (R b) (sites a) (sites b)
 --> k : dist (dist (R a) (R b)) (dist (sites a) (sites b)) ≤ dist (R a) (sites a) + dist (R b) (sites b)
 simp only [dist_eq_norm,Real.norm_eq_abs,abs_le] at k
 --> k : -(‖R a - sites a‖ + ‖R b - sites b‖) ≤ ‖R a - R b‖ - ‖sites a - sites b‖ ∧ ‖R a - R b‖ - ‖sites a - sites b‖ ≤ ‖R a - sites a‖ + ‖R b - sites b‖
 constructor <;> linarith [k.1,k.2,hR a,hR b]
lemma nuc (F : Grid.Facts) (L : Low.Facts) (hR : ∀ a, ‖R a-sites a‖ ≤ 0.15) (a b : Fin 5) : pm a b ≤ ZZ a*ZZ b/‖R a-R b‖-DD a b ‖R a-R b‖ := by
 by_cases h : a=b
 --> h : a = b
 · simpa [h] using L.1 b b.2
 --> h : ¬a = b
 obtain ⟨l,u⟩ := dist_bd hR h
 --> l : d0 ↑a ↑b - 0.3 ≤ ‖R a - R b‖;  u : ‖R a - R b‖ ≤ d0 ↑a ↑b + 0.3
 obtain ⟨⟨p,q⟩,k⟩ := (L.2.1 a a.2 b b.2).resolve_left (Fin.val_ne_of_ne h)
 --> k : ∀ i < 5000, rr (i + 1) < d0 ↑a ↑b - 0.30001 ∨ d0 ↑a ↑b + 0.30001 < rr i ∨ pm ↑a ↑b ≤ ZZ ↑a * ZZ ↑b / rr (i + 1) - DD (↑a) (↑b) (rr i)
 --> p : 1 < d0 ↑a ↑b;  q : d0 ↑a ↑b < 9
 generalize ‖R a-R b‖=r at *
 --> r : ℝ;  l : d0 ↑a ↑b - 0.3 ≤ r;  u : r ≤ d0 ↑a ↑b + 0.3
 --> ⊢ pm ↑a ↑b ≤ ZZ ↑a * ZZ ↑b / r - DD (↑a) (↑b) r
 have r0 : 0<r := by linarith
 obtain ⟨b1,b2⟩ := bin_mem r0.le
 --> b1 : rr (bin r) ≤ r;  b2 : r < rr (bin r + 1)
 rcases k (bin r) (by rw [bin_lt r0.le]; norm_num [rr]; linarith) with k|k|k
 --> k : rr (bin r + 1) < d0 ↑a ↑b - 0.30001
 · linarith
 --> k : d0 ↑a ↑b + 0.30001 < rr (bin r)
 · linarith
 --> k : pm ↑a ↑b ≤ ZZ ↑a * ZZ ↑b / rr (bin r + 1) - DD (↑a) (↑b) (rr (bin r))
 refine k.trans (sub_le_sub (div_le_div_of_nonneg_left (mul_nonneg (Z0 _) (Z0 _)) r0 b2.le) (sum_le_sum fun i hi => sum_le_sum fun j hj => ?_))
 --> i : ℕ;  hi : i ∈ range 6;  j : ℕ;  hj : j ∈ range 6
 --> ⊢ qq (↑a) i * sof (1 / √(vv i + vv j)) r * qq (↑b) j ≤ qq (↑a) i * sof (1 / √(vv i + vv j)) (rr (bin r)) * qq (↑b) j
 simp only [sof_eq]
 --> ⊢ qq (↑a) i * softCoulomb (1 / √(vv i + vv j)) r * qq (↑b) j ≤ qq (↑a) i * softCoulomb (1 / √(vv i + vv j)) (rr (bin r)) * qq (↑b) j
 exact mul_le_mul_of_nonneg_right (mul_le_mul_of_nonneg_left (soft_anti (by positivity) (rr0 _) b1) (F.1 a a.2 i (mem_range.1 hi)).1) (F.1 b b.2 j (mem_range.1 hj)).1
def mol (R : Fin 5 → Space) := molecule 11 6 (List.ofFn fun a : Fin 5 => (ZZ a,R a))
lemma pot (P : Pair.Facts) (F : Grid.Facts) (L : Low.Facts) (hR : ∀ a, ‖R a-sites a‖ ≤ 0.15) (x : Config 11) :
 C0+∑ i, v1 R (x i)+∑ i, ∑ j ∈ Iio i, sr ‖x i-x j‖ ≤ (mol R).potential x := by
 have o := onsager_clouds x (w := fun _ => ww) (fun _ => P.1) ((univ : Finset (Fin 5)) ×ˢ range 6) (fun p => qq p.1 p.2) (fun p => R p.1) (v := fun p => vv p.2)
  (fun p hp => (F.1 0 (by omega) _ (mem_range.1 (mem_product.1 hp).2)).2)
 --> o : ∑ i, (∑ a ∈ univ ×ˢ range 6, qq (↑a.1) a.2 * softCoulomb (1 / √(ww + vv a.2)) ‖x i - R a.1‖ - 1 / √(2 * Real.pi * ww)) - (∑ a ∈ univ ×ˢ range 6, ∑ b ∈ univ ×ˢ range 6, qq (↑a.1) a.2 * softCoulomb (1 / √(vv a.2 + vv b.2)) ‖R a.1 - R b.1‖ * qq (↑b.1) b.2) / 2 ≤ ∑ i, ∑ j < i, softCoulomb (1 / √(ww + ww)) ‖x i - x j‖
 have n := sum_le_sum (s := univ) fun a _ => sum_le_sum (s := univ) fun b _ => nuc F L hR a b
 --> n : ∑ i, ∑ i_1, pm ↑i ↑i_1 ≤ ∑ i, ∑ i_1, (ZZ ↑i * ZZ ↑i_1 / ‖R i - R i_1‖ - DD ↑i ↑i_1 ‖R i - R i_1‖)
 have e : nuclearRepulsion (List.ofFn fun a : Fin 5 => (ZZ a,R a))=(∑ a : Fin 5, ∑ b : Fin 5, ZZ a*ZZ b/‖R a-R b‖)/2 := by
  simp [List.ofFn_succ,nuclearRepulsion,Fin.sum_univ_five]
  simp only [norm_sub_rev (R 1) (R 0),norm_sub_rev (R 2) (R 0),norm_sub_rev (R 2) (R 1),norm_sub_rev (R 3) (R 0),norm_sub_rev (R 3) (R 1),norm_sub_rev (R 3) (R 2),norm_sub_rev (R 4) (R 0),norm_sub_rev (R 4) (R 1),norm_sub_rev (R 4) (R 2),norm_sub_rev (R 4) (R 3)]; ring
 have d (a : Fin 5) : ∑ b : Fin 5, DD a b ‖R a-R b‖=∑ i ∈ range 6, ∑ b : Fin 5, ∑ j ∈ range 6, qq a i*softCoulomb (1/√(vv i+vv j)) ‖R a-R b‖*qq b j := by
  simp only [DD,sof_eq]; /-> ⊢ ∑ b, ∑ x ∈ range 6, ∑ x_1 ∈ range 6, qq (↑a) x * softCoulomb (1 / √(vv x + vv x_1)) ‖R a - R b‖ * qq (↑b) x_1 = … -/ exact sum_comm
 simp only [sum_sub_distrib,sum_product,d,sum_const,card_univ,Fintype.card_fin,nsmul_eq_mul,Nat.cast_ofNat] at o n
 --> o : ∑ x_1, ∑ x_2, ∑ x_3 ∈ range 6, qq (↑x_2) x_3 * softCoulomb (1 / √(ww + vv x_3)) ‖x x_1 - R x_2‖ - 11 * (1 / √(2 * Real.pi * ww)) - (∑ x, ∑ x_1 ∈ range 6, ∑ x_2, ∑ x_3 ∈ range 6, qq (↑x) x_1 * softCoulomb (1 / √(vv x_1 + vv x_3)) ‖R x - R x_2‖ * qq (↑x_2) x_3) / 2 ≤ …
 --> n : ∑ i, ∑ i_1, pm ↑i ↑i_1 ≤ ∑ x, ∑ x_1, ZZ ↑x * ZZ ↑x_1 / ‖R x - R x_1‖ - ∑ x, ∑ i ∈ range 6, ∑ b, ∑ j ∈ range 6, qq (↑x) i * softCoulomb (1 / √(vv i + vv j)) ‖R x - R b‖ * qq (↑b) j
 simp only [mol,molecule,e,coulomb,List.map_ofFn,List.sum_ofFn,Function.comp,C0,v1,sr,UU,sof_eq,sum_sub_distrib,mu,sum_range (n := 5)]
 linarith
lemma lower (G : Rad.Facts) (P : Pair.Facts) (F : Grid.Facts) (L : Low.Facts) (hR : ∀ a, ‖R a-sites a‖ ≤ 0.15) : EL ≤ energyAt R := by
 rw [eAt,(regular_molecule _ _ _).le_groundEnergy_iff_states]
 --> ⊢ ∀ (ψ : (Fin 11 → Space) → ℝ), (molecule 11 6 (List.ofFn fun a => (ZZ ↑a, R a))).IsState ψ → EL ≤ (molecule 11 6 (List.ofFn fun a => (ZZ ↑a, R a))).energy ψ
 rintro ψ ⟨h1,h2,hP,n⟩
 --> ψ : (Fin 11 → Space) → ℝ;  h1 : ContDiff ℝ (↑⊤) ψ;  h2 : HasCompactSupport ψ
 --> hP : (molecule 11 6 (List.ofFn fun a => (ZZ ↑a, R a))).Allowed ψ
 --> n : ∫ (x : Fin 11 → Space), ψ x ^ 2 = 1
 have hψ : Test ψ := ⟨h1,h2⟩
 change Pauli 6 ψ at hP
 change EL ≤ (mol R).energy ψ
 let f (a : Fin 5) := orb (ff a) (R a)
 let g (a : Fin 5) := orb (gg a) (R a)
 have rf (a) : Rapid (f a) := orb_rapid (G.2.1 a a.2).1 _
 have rg (a) : Rapid (g a) := orb_rapid (G.2.1 a a.2).2 _
 have dis (a b : Fin 5) (h : a≠b) (x) (ha : g a x≠0) : g b x=0 := by
  by_contra hb
  --> hb : ¬g b x = 0  ⊢ False
  have lt (a : Fin 5) (ha : g a x≠0) : a.val<3 := by
   by_contra k
   --> k : ¬↑a < 3  ⊢ False
   have this (r : ℝ) : st (gg a) r=0 := by unfold st; split_ifs with z; /-> z : bin r < 1100  ⊢ gg (↑a) (bin r) = 0 -/ exacts [(L.2.2.2.1 a a.2 _ z).resolve_left k,rfl]
   simp [g,orb,this] at ha
  have := (L.2.2.1 a (lt a ha) b (lt b hb)).resolve_left (Fin.val_ne_of_ne h)
  --> this : 4 < d0 ↑a ↑b
  have t := dist_triangle_left (R a) (R b) x; simp only [dist_eq_norm] at t
  --> t : ‖R a - R b‖ ≤ ‖x - R a‖ + ‖x - R b‖
  linarith [osupp P a.2 ha,osupp P b.2 hb,(dist_bd hR h).1]
 have A (s) := lift_spin (up := 6) (e := rho) (t := (univ : Finset (Fin 5 ⊕ Fin 5))) (M := fun a b => if a=b then Sum.elim (fun _ => 1) (fun a : Fin 5 => gs a) a else 0) (f := Sum.elim f g) s (by omega) hψ (v1w (R := R))
  (by rintro (a|a) _; exacts [rf a,rg a]) (fun u hu => by
   --> s : ℕ;  u : Space → ℝ;  hu : Test u
   --> ⊢ rho * ∫ (y : Space), u y ^ 2 ≤ form₁ (v1 R) u u + ∑ a, ∑ b, (if a = b then Sum.elim (fun x => 1) (fun a => gs ↑a) a else 0) * ((∫ (y : Space), Sum.elim f g a y * u y) * ∫ (y : Space), Sum.elim f g b y * u y)
   simp only [ite_mul,zero_mul,sum_ite_eq,mem_univ,if_true]
   --> ⊢ rho * ∫ (y : Space), u y ^ 2 ≤ form₁ (v1 R) u u + ∑ x, Sum.elim (fun x => 1) (fun a => gs ↑a) x * ((∫ (y : Space), Sum.elim f g x y * u y) * ∫ (y : Space), Sum.elim f g x y * u y)
   simpa [sum_add_distrib,sq,f,g] using one G F hR hu)
 --> A : ∀ (s : ℕ), (↑(spinCount 11 6 s) * rho * ∫ (x : Config 11), ψ x ^ 2) - ∑ a, ∑ b, (if a = b then Sum.elim (fun x => 1) (fun a => gs ↑a) a else 0) * spinRdm₁ 6 ψ s (Sum.elim f g a) (Sum.elim f g b) ≤ ∑ i with spin 6 i = s, ((∫ (x : Config 11), gradSqOf i ψ x) / 2 + ∫ (x : Config 11), v1 R (x i) * ψ x ^ 2)
 simp only [ite_mul,zero_mul,sum_ite_eq,mem_univ,if_true] at A
 --> A : ∀ (s : ℕ), … - ∑ x, Sum.elim (fun x => 1) (fun a => gs ↑a) x * spinRdm₁ 6 ψ s (Sum.elim f g x) (Sum.elim f g x) ≤ …
 have A2 := add_spins (A 0) (A 1)
 --> A2 : (↑(spinCount 11 6 0) * rho * ∫ (x : Config 11), ψ x ^ 2) - ∑ x, Sum.elim (fun x => 1) (fun a => gs ↑a) x * spinRdm₁ 6 ψ 0 (Sum.elim f g x) (Sum.elim f g x) + ((↑(spinCount 11 6 1) * rho * ∫ (x : Config 11), ψ x ^ 2) - ∑ x, Sum.elim (fun x => 1) (fun a => gs ↑a) x * spinRdm₁ 6 ψ 1 (Sum.elim f g x) (Sum.elim f g x)) ≤ ∑ i, ((∫ (x : Config 11), gradSqOf i ψ x) / 2 + ∫ (x : Config 11), v1 R (x i) * ψ x ^ 2)
 simp only [Fintype.sum_sum_type,Sum.elim_inl,Sum.elim_inr,one_mul,sum_add_distrib,show spinCount 11 6 0=6 from rfl,show spinCount 11 6 1=5 from rfl,Nat.cast_ofNat] at A2
 --> A2 : (6 * rho * ∫ (x : Config 11), ψ x ^ 2) - (∑ a₁, spinRdm₁ 6 ψ 0 (f a₁) (f a₁) + ∑ a₂, gs ↑a₂ * spinRdm₁ 6 ψ 0 (g a₂) (g a₂)) + ((5 * rho * ∫ (x : Config 11), ψ x ^ 2) - (∑ a₁, spinRdm₁ 6 ψ 1 (f a₁) (f a₁) + ∑ a₂, gs ↑a₂ * spinRdm₁ 6 ψ 1 (g a₂) (g a₂))) ≤ ∑ x, (∫ (x_1 : Config 11), gradSqOf x ψ x_1) / 2 + ∑ x, ∫ (x_1 : Config 11), v1 R (x_1 x) * ψ x_1 ^ 2
 have B (s t) := lift_pairs (I := univ) (M := fun a b : Fin 5 => if a=b then 1 else 0) (f := g) (g := g) s t hP hψ (srW 0 1) (fun a _ => ⟨rg a,rg a⟩)
  (fun u hu _ => by simpa [sq,g] using pair2 G P R dis hu)
 --> B : ∀ (s t : ℕ), ∑ a, ∑ b, (if a = b then 1 else 0) * spinRdm₂ 6 ψ s t (g a) (g a) (g b) (g b) ≤ ∑ i with spin 6 i = s, ∑ j with spin 6 j = t ∧ j ≠ i, ∫ (x : Config 11), sr ‖![x i, x j] 0 - ![x i, x j] 1‖ * ψ x ^ 2
 simp only [ite_mul,zero_mul,one_mul,sum_ite_eq,mem_univ,if_true,Matrix.cons_val_zero,Matrix.cons_val_one] at B
 --> B : ∀ (s t : ℕ), ∑ x, spinRdm₂ 6 ψ s t (g x) (g x) (g x) (g x) ≤ ∑ i with spin 6 i = s, ∑ j with spin 6 j = t ∧ j ≠ i, ∫ (x : Config 11), sr ‖x i - x j‖ * ψ x ^ 2
 have B2 := sum_le_sum (s := range 2) fun s _ => sum_le_sum (s := range 2) fun t _ => B s t
 --> B2 : ∑ i ∈ range 2, ∑ i_1 ∈ range 2, ∑ x, spinRdm₂ 6 ψ i i_1 (g x) (g x) (g x) (g x) ≤ ∑ i ∈ range 2, ∑ i_1 ∈ range 2, ∑ i with spin 6 i = i, ∑ j with spin 6 j = i_1 ∧ j ≠ i, ∫ (x : Config 11), sr ‖x i - x j‖ * ψ x ^ 2
 rw [← sum_pairs_by_spin] at B2
 --> B2 : … ≤ ∑ i, ∑ j < i, ((∫ (x : Config 11), sr ‖x i - x j‖ * ψ x ^ 2) + ∫ (x : Config 11), sr ‖x j - x i‖ * ψ x ^ 2)
 have sy (i j : Fin 11) : (∫ x : Config 11, sr ‖x i-x j‖*ψ x^2)+(∫ x : Config 11, sr ‖x j-x i‖*ψ x^2)=2*∫ x : Config 11, sr ‖x i-x j‖*ψ x^2 := by
  rw [two_mul]; congr 2; ext x; /-> x : Config 11  ⊢ sr ‖x j - x i‖ * ψ x ^ 2 = sr ‖x i - x j‖ * ψ x ^ 2 -/ rw [norm_sub_rev]
 simp only [sy,← mul_sum,sum_range_succ,sum_range_zero,zero_add] at B2
 --> B2 : ∑ x, spinRdm₂ 6 ψ 0 0 (g x) (g x) (g x) (g x) + ∑ x, spinRdm₂ 6 ψ 0 1 (g x) (g x) (g x) (g x) + (∑ x, spinRdm₂ 6 ψ 1 0 (g x) (g x) (g x) (g x) + ∑ x, spinRdm₂ 6 ψ 1 1 (g x) (g x) (g x) (g x)) ≤ 2 * ∑ i, ∑ i_1 < i, ∫ (x : Config 11), sr ‖x i - x i_1‖ * ψ x ^ 2
 have Q (s) : 0 ≤ ∑ a, spinRdm₂ 6 ψ s s (g a) (g a) (g a) (g a) := sum_nonneg fun a _ => by
  --> s : ℕ;  a : Fin 5;  x✝ : a ∈ univ  ⊢ 0 ≤ spinRdm₂ 6 ψ s s (g a) (g a) (g a) (g a)
  rw [← Fock.inner_destroy₂ _ _ hP hψ.rapid (rg a) (rg a) (rg a) (rg a)]; /-> ⊢ 0 ≤ inner ℝ ((Fock.destroy s (g a)) ((Fock.destroy s (g a)) (Fock.embed 6 ψ))) ((Fock.destroy s (g a)) ((Fock.destroy s (g a)) (Fock.embed 6 ψ))) -/ exact real_inner_self_nonneg
 have ng (a : Fin 5) : ∫ x, g a x^2=gs a := orb_norm _ _
 have nf (a : Fin 5) : ∫ x, f a x^2=fs a := orb_norm _ _
 have U (s t) (h : s≠t) := sum_le_sum (s := univ) fun a _ => updown hP hψ.rapid n (rg a) h
 --> U : ∀ (s t : ℕ), s ≠ t → ∑ i, ((∫ (x : Space), g i x ^ 2) * (spinRdm₁ 6 ψ s (g i) (g i) + spinRdm₁ 6 ψ t (g i) (g i)) - (∫ (x : Space), g i x ^ 2) ^ 2) ≤ ∑ i, spinRdm₂ 6 ψ s t (g i) (g i) (g i) (g i)
 have V (s) := sum_le_sum (s := univ) fun a _ => spinRdm₁_le s hP hψ.rapid (rf a)
 --> V : ∀ (s : ℕ), ∑ i, spinRdm₁ 6 ψ s (f i) (f i) ≤ ∑ i, (∫ (y : Space), f i y ^ 2) * ∫ (x : Config 11), ψ x ^ 2
 simp only [ng,nf,n,mul_one,mul_add,sum_sub_distrib,sum_add_distrib] at U V
 --> U : ∀ (s t : ℕ), s ≠ t → ∑ x, gs ↑x * spinRdm₁ 6 ψ s (g x) (g x) + ∑ x, gs ↑x * spinRdm₁ 6 ψ t (g x) (g x) - ∑ x, gs ↑x ^ 2 ≤ …
 --> V : ∀ (s : ℕ), ∑ i, spinRdm₁ 6 ψ s (f i) (f i) ≤ ∑ x, fs ↑x
 have wV : Weight (mol R).potential := (regular_molecule _ _ _).weight
 have p2 : Rapid fun x => ψ x^2 := by fun_prop
 have w1 (i : Fin 11) : Weight fun x : Config 11 => v1 R (x i) := Weight.sum _ fun a _ => (Uw a (by fun_prop)).weight.sub (by fun_prop)
 have i1 (i) (_ : i ∈ univ) := ((w1 i).mul_rapid p2).integrable
 --> i1 : ∀ i ∈ univ, Integrable (fun x => v1 R (x i) * ψ x ^ 2) volume
 have i2 (i j : Fin 11) (_ : j ∈ Iio i) := ((srW i j).mul_rapid p2).integrable
 --> i2 : ∀ (i j : Fin 11), j ∈ Iio i → Integrable (fun x => sr ‖x i - x j‖ * ψ x ^ 2) volume
 have i3 (i) (_ : i ∈ univ) := integrable_finsetSum _ (i2 i)
 --> i3 : ∀ i ∈ univ, Integrable (fun a => ∑ i_1 < i, sr ‖a i - a i_1‖ * ψ a ^ 2) volume
 have j0 := p2.integrable.const_mul C0
 --> j0 : Integrable (fun x => C0 * ψ x ^ 2) volume
 have j1 := integrable_finsetSum _ i1
 --> j1 : Integrable (fun a => ∑ i, v1 R (a i) * ψ a ^ 2) volume
 have j3 := integrable_finsetSum _ i3
 --> j3 : Integrable (fun a => ∑ i, ∑ i_1 < i, sr ‖a i - a i_1‖ * ψ a ^ 2) volume
 have E := integral_mono ((j0.add j1).add j3) (wV.mul_rapid p2).integrable (fun x => by
  --> x : Fin 11 → Space
  --> ⊢ (((fun x => C0 * ψ x ^ 2) + fun a => ∑ i, v1 R (a i) * ψ a ^ 2) + fun a => ∑ i, ∑ i_1 < i, sr ‖a i - a i_1‖ * ψ a ^ 2) x ≤ (mol R).potential x * ψ x ^ 2
  simpa only [Pi.add_apply,add_mul,sum_mul] using mul_le_mul_of_nonneg_right (pot P F L hR x) (sq_nonneg (ψ x)))
 --> E : ∫ (x : Fin 11 → Space), (((fun x => C0 * ψ x ^ 2) + fun a => ∑ i, v1 R (a i) * ψ a ^ 2) + fun a => ∑ i, ∑ i_1 < i, sr ‖a i - a i_1‖ * ψ a ^ 2) x ≤ ∫ (x : Fin 11 → Space), (mol R).potential x * ψ x ^ 2
 rw [integral_add' (j0.add j1) j3,integral_add' j0 j1,integral_const_mul,n,integral_finsetSum _ i1,integral_finsetSum _ i3] at E
 --> E : (C0 * 1 + ∑ i, ∫ (a : Config 11), v1 R (a i) * ψ a ^ 2) + ∑ i, ∫ (a : Config 11), … ≤ …
 simp only [fun i => integral_finsetSum _ (i2 i)] at E
 --> E : … + ∑ x, ∑ i < x, ∫ (a : Config 11), sr ‖a x - a i‖ * ψ a ^ 2 ≤ …
 rw [energy_eq wV hψ.trial]
 --> ⊢ EL ≤ ∑ i, (∫ (x : Config 11), gradSqOf i ψ x) / (2 * (mol R).mass i) + ∫ (x : Fin 11 → Space), (mol R).potential x * ψ x ^ 2
 simp only [show ∀ i, (mol R).mass i=1 from fun _ => rfl,mul_one,EL,sum_add_distrib,← mul_sum]
 --> ⊢ C0 + 11 * rho - (2 * ∑ i ∈ range 5, fs i + ∑ x ∈ range 5, gs x ^ 2) ≤ ∑ x, (∫ (x_1 : Config 11), gradSqOf x ψ x_1) / 2 + …
 rw [n] at A2
 --> A2 : 6 * rho * 1 - … + (5 * rho * 1 - …) ≤ …
 simp only [sum_range (n := 5)]
 --> ⊢ C0 + 11 * rho - (2 * ∑ i, fs ↑i + ∑ i, gs ↑i ^ 2) ≤ …
 linarith [Q 0,Q 1,U 0 1 (by omega),U 1 0 (by omega),V 0,V 1]
end W
end
end

-- Module Up
def Up.Facts : Prop :=
  (∀ «p» : ℕ, «p» < (Numerics.«nb») → ((0 : ℝ) < (Numerics.«al» «p»))) ∧
  (∀ «a» : ℕ, «a» < (5 : ℕ) → ((Real.sqrt (((((Numerics.«RU» «a» (0 : ℕ)) - (Numerics.«SS» «a» (0 : ℕ))) ^ (2 : ℕ)) + (((Numerics.«RU» «a» (1 : ℕ)) - (Numerics.«SS» «a» (1 : ℕ))) ^ (2 : ℕ))) + (((Numerics.«RU» «a» (2 : ℕ)) - (Numerics.«SS» «a» (2 : ℕ))) ^ (2 : ℕ)))) ≤ (0.15 : ℝ))) ∧
  (∀ «i» : ℕ, «i» < (6 : ℕ) → ((0 : ℝ) < (Numerics.«GW» «i» «i»))) ∧
  True
section
noncomputable section
namespace W
open QM Numerics Finset
def pt (f : ℕ → ℝ) : Space := !₂[f 0,f 1,f 2]
lemma pt_ap (f) (k : Fin 3) : pt f k=f k := by fin_cases k <;> rfl
def bas (p : ℕ) := gto (al p) (pt (ce p)) (fun _ => 0)
lemma hsum (p q F) : hermiteSum (al p) (pt (ce p)) (fun _ => 0) (al q) (pt (ce q)) (fun _ => 0) F=KP p q*F ![0,0,0] := by
 simp [hermiteSum,KP,prod_range_succ,pt_ap,mul_assoc]
lemma upper (F : Up.Facts) : ∃ R : Fin 5 → Space, (∀ a, ‖R a-sites a‖ ≤ 0.15) ∧ energyAt R ≤ EU := by
 obtain ⟨f1,f2,f3,-⟩ := F
 --> f1 : ∀ p < nb, 0 < al p
 --> f2 : ∀ a < 5, √((RU a 0 - SS a 0) ^ 2 + (RU a 1 - SS a 1) ^ 2 + (RU a 2 - SS a 2) ^ 2) ≤ 0.15
 --> f3 : ∀ i < 6, 0 < GW i i
 refine ⟨fun a => pt (RU a),fun a => by simp only [nrm,pt_ap,sites_eq]; exact (f2 a a.2).trans (by norm_num),?_⟩
 --> ⊢ (energyAt fun a => pt (RU ↑a)) ≤ EU
 rw [eAt,show (List.ofFn fun a : Fin 5 => (ZZ a,pt (RU a)))=nucleiOf 5 ZZ RU from rfl]
 --> ⊢ (molecule 11 6 (nucleiOf 5 ZZ RU)).groundEnergy ≤ EU
 have hb : ∀ p<nb, Trial (bas p) := fun p h => trial_gto (f1 p h)
 have ps {p q} (hp : p<nb) (hq : q<nb) := add_pos (f1 p hp) (f1 q hq)
 --> ps : ∀ {p q : ℕ}, p < nb → q < nb → 0 < al p + al q
 have O (n) (h : n ≤ 6) : Orbitals n (combine nb bas GU) := orbitals_of_gramSchmidt hb OV CO GW
  (fun p hp q hq => by simp only [bas,gto_overlap (ps hp hq),OV,ov,prod_range,pt_ap]) (fun j _ i _ => by rw [GW]) (fun i p => by rw [GU]) (fun i hi => f3 i (by omega))
 obtain ⟨t,P,n⟩ := occupy_spec (N := 11) (O 6 le_rfl) (O 5 (by omega)) rfl
 --> t : Trial (occupy 11 6 (combine nb bas GU) (combine nb bas GU))
 --> P : Pauli 6 (occupy 11 6 (combine nb bas GU) (combine nb bas GU))
 --> n : ∫ (x : Config 11), occupy 11 6 (combine nb bas GU) (combine nb bas GU) x ^ 2 = 1
 refine (regular_molecule _ _ _).groundEnergy_le (Smoothable.admits (smoothable_pauli 6) t P) (by rw [n]; norm_num) (le_of_eq ?_)
 --> ⊢ (molecule 11 6 (nucleiOf 5 ZZ RU)).energy (occupy 11 6 (combine nb bas GU) (combine nb bas GU)) = EU * ∫ (x : Config 11), occupy 11 6 (combine nb bas GU) (combine nb bas GU) x ^ 2
 rw [n,mul_one,← form_self,(elements_molecule 11 6 _).density (P := DM 6) (Q := DM 5) hb (O 6 le_rfl) (O 5 (by omega)) rfl (fun _ _ => rfl) (fun _ _ => rfl),nuclearRepulsion_nucleiOf,EU]
 refine congrArg₂ _ (congrArg _ ?_) (congrArg (fun x : ℝ => x/2) ?_)
 --> ⊢ ∑ p ∈ range nb, ∑ q ∈ range nb, (DM 6 p q + DM 5 p q) * form₁ (fun y => -(List.map (fun n => n.1 / ‖y - n.2‖) (nucleiOf 5 ZZ RU)).sum) (bas p) (bas q) = ∑ p ∈ range nb, ∑ q ∈ range nb, (DM 6 p q + DM 5 p q) * HC p q
 · refine sum_congr rfl fun p hp => sum_congr rfl fun q hq => congrArg _ ?_
   --> p : ℕ;  hp : p ∈ range nb;  q : ℕ;  hq : q ∈ range nb
   --> ⊢ form₁ (fun y => -(List.map (fun n => n.1 / ‖y - n.2‖) (nucleiOf 5 ZZ RU)).sum) (bas p) (bas q) = HC p q
   rw [mem_range] at hp hq
   --> hp : p < nb;  hq : q < nb
   have tp := hb p hp; have tq := hb q hq
   --> tp : Trial (bas p);  tq : Trial (bas q)
   have e1 (k : Fin 3) : ∫ x, pd (unit k) (bas p) x*pd (unit k) (bas q) x=KE p q k := by
    simp only [bas,gto_slopes (ps hp hq),KE,ov,prod_range,pt_ap,Fin.val_inj]
   have e2 (a) : ∫ x, 1/‖x-pt (RU a)‖*(bas p x*bas q x)=VN p q a := by
    simp only [bas,gto_coulomb (ps hp hq),hsum,hermiteCoulomb_zero]; /-> ⊢ 2 * Real.pi / (al p + al q) * (KP p q * ((-2 * (al p + al q)) ^ 0 * boys 0 ((al p + al q) * ((productCentre (al p) (pt (ce p)) (al q) (pt (ce q)) - pt (RU a)).ofLp 0 ^ 2 + (productCentre (al p) (pt (ce p)) (al q) (pt (ce q)) - pt (RU a)).ofLp 1 ^ 2 + (productCentre (al p) (pt (ce p)) (al q) (pt (ce q)) - pt (RU a)).ofLp 2 ^ 2)))) = VN p q a -/ simp [VN,sum_range_succ,productCentre,PC,pt_ap]
   trans ∫ x, (∑ k, pd (unit k) (bas p) x*pd (unit k) (bas q) x)/2-∑ a ∈ range 5, ZZ a*(1/‖x-pt (RU a)‖*(bas p x*bas q x))
   --> ⊢ … = ∫ (x : Space), (∑ k, pd (unit k) (bas p) x * pd (unit k) (bas q) x) / 2 - ∑ a ∈ range 5, ZZ a * (1 / ‖x - pt (RU a)‖ * (bas p x * bas q x))
   · unfold form₁; congr 1; ext x; simp only [sum_nucleiOf,sum_range_succ,sum_range_zero,pt,Fin.sum_univ_three]; ring
   --> ⊢ ∫ (x : Space), (∑ k, pd (unit k) (bas p) x * pd (unit k) (bas q) x) / 2 - ∑ a ∈ range 5, ZZ a * (1 / ‖x - pt (RU a)‖ * (bas p x * bas q x)) = HC p q
   rw [integral_sub (by fun_prop) (by fun_prop),integral_div,integral_finsetSum _ (by intros; fun_prop),integral_finsetSum _ (by intros; /-> a✝ : i✝ ∈ range 5  ⊢ Integrable (fun a => ZZ i✝ * (1 / ‖a - pt (RU i✝)‖ * (bas p a * bas q a))) volume -/ fun_prop)]
   --> ⊢ (∑ i, ∫ (a : Space), pd (unit i) (bas p) a * pd (unit i) (bas q) a) / 2 - ∑ i ∈ range 5, ∫ (a : Space), ZZ i * (1 / ‖a - pt (RU i)‖ * (bas p a * bas q a)) = HC p q
   simp only [integral_const_mul,e1,e2,HC,sum_range]
 --> ⊢ ∑ p ∈ range nb, ∑ q ∈ range nb, ∑ r ∈ range nb, ∑ s ∈ range nb, ((DM 6 p q + DM 5 p q) * (DM 6 r s + DM 5 r s) - DM 6 p s * DM 6 q r - DM 5 p s * DM 5 q r) * ∫ (y : Space) (z : Space), (bas p * bas q) y * (bas r * bas s) z / ‖y - z‖ = ∑ p ∈ range nb, ∑ q ∈ range nb, ∑ r ∈ range nb, ∑ s ∈ range nb, ((DM 6 p q + DM 5 p q) * (DM 6 r s + DM 5 r s) - DM 6 p s * DM 6 q r - DM 5 p s * DM 5 q r) * ER p q r s
 · refine sum_congr rfl fun p hp => sum_congr rfl fun q hq => sum_congr rfl fun r hr => sum_congr rfl fun s hs => congrArg _ ?_
   --> p : ℕ;  hp : p ∈ range nb;  q : ℕ;  hq : q ∈ range nb;  r : ℕ;  hr : r ∈ range nb;  s : ℕ
   --> hs : s ∈ range nb
   --> ⊢ ∫ (y : Space) (z : Space), (bas p * bas q) y * (bas r * bas s) z / ‖y - z‖ = ER p q r s
   rw [mem_range] at hp hq hr hs
   --> hp : p < nb;  hq : q < nb;  hr : r < nb;  hs : s < nb
   simp only [Pi.mul_apply,bas,gto_repulsion (ps hp hq) (ps hr hs),hsum]
   --> ⊢ 2 * Real.pi ^ 2 * √(Real.pi / (al p + al q + (al r + al s))) / ((al p + al q) * (al r + al s)) * (KP p q * (KP r s * ((-1) ^ (![0, 0, 0] 0 + ![0, 0, 0] 1 + ![0, 0, 0] 2) * hermiteCoulomb 0 ((al p + al q) * (al r + al s) / (al p + al q + (al r + al s))) (![0, 0, 0] + ![0, 0, 0]) (productCentre (al p) (pt (ce p)) (al q) (pt (ce q)) - productCentre (al r) (pt (ce r)) (al s) (pt (ce s)))))) = ER p q r s
   rw [show (![0,0,0]+![0,0,0] : Fin 3 → ℕ)=![0,0,0] by decide,hermiteCoulomb_zero]
   --> ⊢ … * (KP p q * (KP r s * (… * ((-2 * …) ^ 0 * boys 0 ((al p + al q) * (al r + al s) / (al p + al q + (al r + al s)) * (….ofLp 0 ^ 2 + (productCentre (al p) (pt (ce p)) (al q) (pt (ce q)) - productCentre (al r) (pt (ce r)) (al s) (pt (ce s))).ofLp 1 ^ 2 + (productCentre (al p) (pt (ce p)) (al q) (pt (ce q)) - productCentre (al r) (pt (ce r)) (al s) (pt (ce s))).ofLp 2 ^ 2)))))) = ER p q r s
   simp [ER,sum_range_succ,productCentre,PC,pt_ap]
end W
end
end

-- Module Main
def Main.Facts : Prop :=
  ((-(35.65771 : ℝ)) ≤ (Numerics.«EL»)) ∧
  ((Numerics.«EU») < (-(30.47937 : ℝ))) ∧
  True
theorem Facts.Rad (h : _root_.Facts) : Rad.Facts :=
  ⟨h.1, h.2.1, h.2.2.1, h.2.2.2.1, trivial⟩
theorem Facts.Pair (h : _root_.Facts) : Pair.Facts :=
  ⟨h.2.2.2.2.1, h.2.2.2.2.2.1, h.2.2.2.2.2.2.1, h.2.2.2.2.2.2.2.1, trivial⟩
theorem Facts.Grid (h : _root_.Facts) : Grid.Facts := …  -- left out, as it's much like another proof
theorem Facts.Low (h : _root_.Facts) : Low.Facts := …  -- left out, as it's much like another proof
theorem Facts.Up (h : _root_.Facts) : Up.Facts := …  -- left out, as it's much like another proof
theorem Facts.Main (h : _root_.Facts) : Main.Facts := …  -- left out, as it's much like another proof
section
theorem main : Facts → Claim (-35.65771) ∧ ¬Claim (-30.47937) := by
 intro h
 --> h : Facts
 obtain ⟨R,hR,u⟩ := W.upper h.Up
 --> R : Fin 5 → Space;  hR : ∀ (a : Fin 5), ‖R a - sites a‖ ≤ 0.15;  u : energyAt R ≤ Numerics.EU
 obtain ⟨a,b,-⟩ := h.Main
 --> a : -35.65771 ≤ Numerics.EL;  b : Numerics.EU < -30.47937
 have l : ∀ e ∈ energyAt '' {R | ∀ a, ‖R a - sites a‖ ≤ 0.15}, Numerics.EL ≤ e := by
  rintro _ ⟨S,hS,rfl⟩; /-> S : Fin 5 → Space;  hS : S ∈ {R | ∀ (a : Fin 5), ‖R a - sites a‖ ≤ 0.15}  ⊢ Numerics.EL ≤ energyAt S -/ exact W.lower h.Rad h.Pair h.Grid h.Low hS
 have p : Numerics.EL ≤ quantity := le_csInf ⟨_,R,hR,rfl⟩ l
 have q : quantity ≤ energyAt R := csInf_le ⟨_,l⟩ ⟨R,hR,rfl⟩
 unfold Claim
 --> ⊢ -35.65771 ≤ quantity ∧ ¬-30.47937 ≤ quantity
 exact ⟨by linarith,by intro k; /-> k : -30.47937 ≤ quantity  ⊢ False -/ linarith⟩
end
```
